# Entropy of the hard-core gas on the cubic lattice: bounds proved in Lean

## Problem

Let N(L) be the number of subsets of an L by L by L cube of the cubic lattice that contain no two nearest neighbours. The number is the entropy per site: the limit of log N(L) / L³, with the natural logarithm.

## Result

The exact value is between 0.36230204691 and 0.36235900061. The gap is 0.016% of its size.

## The claim in Lean 4

```lean
import Mathlib

namespace Problem

noncomputable section

abbrev Site := Fin 3 → ℤ

def cube (L : ℕ) : Finset Site := Fintype.piFinset fun _ => Finset.Ico (0 : ℤ) L

def Independent (S : Finset Site) : Prop := ∀ x ∈ S, ∀ i : Fin 3, x + Pi.single i 1 ∉ S

open Classical in
def count (L : ℕ) : ℕ := ((cube L).powerset.filter Independent).card

end

end Problem

noncomputable def value : ℝ :=
  Filter.limsup (fun L : ℕ => Real.log (Problem.count L) / (L : ℝ) ^ 3) Filter.atTop

def Lower (b : ℝ) : Prop := b ≤ value

def Upper (b : ℝ) : Prop := value ≤ b
```

## Numerical facts for the lower bound

These assertions were checked in ball arithmetic. The proof assumes them, as the proposition `Facts` about exact real numbers, with their definitions in the namespace `Numerics`. A body of `...` stands for an array in the certificate.

```python
bits = 128
def gz(a: Nat, b: Nat, c: Nat, d: Nat, e: Nat) -> Nat: ...
def cd(a: Nat, b: Nat) -> Nat: ...
def nq(a: Nat) -> Nat: ...
def hs(a: Nat, b: Nat, c: Nat) -> Nat: ...
def lad(a: Nat, b: Nat, c: Nat, d: Nat) -> Nat: ...
def no() -> Nat: ...
def nn() -> Nat: ...
def nw() -> Nat: ...
def nz() -> Nat: ...
def ot(a: Nat) -> Nat: ...
def ox(a: Nat) -> Nat: ...
def oy(a: Nat) -> Nat: ...
def st(a: Nat, b: Nat) -> Nat: ...
def cnt(a: Nat, b: Nat) -> Nat: ...
def ls0(a: Nat) -> Nat: ...
def dg0(a: Nat) -> Nat: ...
def dp0(a: Nat) -> Nat: ...
def nc(a: Nat) -> Nat: ...
def co(a: Nat) -> Nat: ...
def nv(a: Nat, b: Nat) -> Nat: ...
def vo(a: Nat, b: Nat) -> Nat: ...
def wo(a: Nat) -> Nat: ...
def wm(a: Nat) -> Nat: ...
def xo(a: Nat, b: Nat) -> Nat: ...
def xb(a: Nat, b: Nat) -> Nat: ...
def xc(a: Nat, b: Nat) -> Nat: ...
def xd(a: Nat) -> Nat: ...
def sw(a: Nat, b: Nat) -> Nat: ...
def sb(a: Nat, b: Nat, c: Nat) -> Nat: ...
def ncl() -> Nat: ...
def ft(a: Nat) -> Nat: ...
def fx(a: Nat) -> Nat: ...
def fy(a: Nat) -> Nat: ...
def kd(a: Nat) -> Nat: ...
def sg(a: Nat) -> Nat: ...
def ix(a: Nat) -> Nat: ...
def rule(a: Nat) -> Nat: ...
def pn(a: Nat) -> Nat: ...
def pe(a: Nat, b: Nat) -> Nat: ...
def qn(a: Nat) -> Nat: ...
def qo(a: Nat) -> Nat: ...
def qr0(a: Nat) -> Nat: ...
def bn(a: Nat, b: Nat) -> Nat: ...
def bo(a: Nat, b: Nat) -> Nat: ...
def bl0(a: Nat) -> Nat: ...
def bh0(a: Nat) -> Nat: ...
def arg(a: Nat, b: Nat) -> Nat: ...
def gs0(a: Nat) -> Real: ...
def pw(a: Nat, b: Nat, c: Nat, d: Nat, e: Nat) -> Real: ...
def xs(a: Nat, b: Nat) -> Real: ...
def vs(a: Nat, b: Nat) -> Real: ...
def g1(a: Nat, b: Nat, c: Nat, d: Nat) -> Real: ...
def rr(a: Nat, b: Nat, c: Nat) -> Real: ...
def val(a: Nat) -> Real: ...
def pc(a: Nat, b: Nat) -> Real: ...
def qw0(a: Nat) -> Real: ...
def bm0(a: Nat) -> Real: ...
ze=729886/1048576
eps=0.0000000004
def sn(s: Nat) -> Real: return real(1) if s==0 else -1
def gv(z: Nat) -> Real: return sn(z%2)*(z//2)/4294967296
def gs(g: Nat) -> Real: return gs0(g)*ze**(0 if g%5!=0 else g//5%3 if g<30 else g//5-2)
def gr(g: Nat, a: Nat, b: Nat, c: Nat, d: Nat) -> Real: return gs(g)*gv(gz(g,c,d,b,a))
def ps(k: Nat, i: Nat) -> Nat: return 1 if i==0 else 2 if i==1 else 3 if i==k+2 else 4 if i==k+3 else 0
def lg(p: Nat, i: Nat, a: Nat, b: Nat, c: Nat, d: Nat, e: Nat, f: Nat, g: Nat, h: Nat) -> Real: return (ze if a+e<=1 and a+b<=1 and a+c<=1 and b+d<=1 and c+d<=1 and e+f<=1 and e+g<=1 and f+h<=1 and g+h<=1 and b+f<=1 and c+g<=1 and d+h<=1 else 0) if i==0 else real(1-(a+b+c+d)) if i==1 else pw(p,hs(p,a,e),hs(p,b,f),hs(p,c,g),hs(p,d,h)) if i==2 else pw(p,hs(p,e,a),hs(p,f,b),hs(p,g,c),hs(p,h,d)) if i==3 else real(1-(e+f+g+h))
def ll(x: Nat) -> Nat: return x%3+4 if x<6 else x-2
def lp(x: Nat, i: Nat) -> Nat: return ps(x%3,i) if x<6 else 0
def d4(z: Nat, i: Nat) -> Nat: return z//4**i%4
def lw(x: Nat, i: Nat, j: Nat, a: Nat, b: Nat, c: Nat, d: Nat) -> Real: return lg(x//3,lp(x,i),d4(a,i),d4(b,i),d4(c,i),d4(d,i),d4(a,j),d4(b,j),d4(c,j),d4(d,j))
assert all(gr(5*x,a,b,c,d)==(prod(lw(x,i,(i+1)%ll(x),cd(x,a),cd(x,b),cd(x,c),cd(x,d)) for i in range(ll(x))) if a<nq(x) and b<nq(x) and c<nq(x) and d<nq(x) else 0) and gr(5*x+3,a,b,c,d)==gr(5*x+2,b,a,d,c) and gr(5*x+4,a,b,c,d)==gr(5*x+1,b,a,d,c) and all(gr(5*x+i,a,b,c,d)==gr(5*x+i,c,d,a,b) for i in range(5)) and gr(5*x,a,b,c,d)==gr(5*x,a,c,b,d) for x in range(8) for a in range(34) for b in range(34) for c in range(34) for d in range(34))
assert all(nq(x)<=34 and all(cd(x,a)<4**ll(x) and all(cd(x,a)!=cd(x,b) or a==b for b in range(nq(x))) for a in range(nq(x))) and all(sum(1 if cd(x,a)==z else 0 for a in range(nq(x)))!=0 or prod(lad(x,i,d4(z,i),d4(z,(i+1)%ll(x))) for i in range(ll(x)))==0 for z in range(4**ll(x))) and all(lad(x,i,a,e)!=0 or lg(x//3,lp(x,i),a,b,c,d,e,f,g,h)==0 for i in range(ll(x)) for a in range(4) for b in range(4) for c in range(4) for d in range(4) for e in range(4) for f in range(4) for g in range(4) for h in range(4)) for x in range(8))
assert all(sum(gz(g,c,d,b,a)//2 for a in range(34))<=4294967296 for g in range(40) for c in range(34) for d in range(34) for b in range(34))
@table(40,34,34)
def ad(g: Nat, a: Nat, b: Nat) -> Nat: return sum(gz(g,c,d,b,a) for c in range(34) for d in range(34))
def fl(t: Nat, y: Nat) -> Nat: return y if t==1 else y+4
def fg(t: Nat, x: Nat, y: Nat, i: Nat) -> Nat: return 5*x+(0 if t==1 else ps(y,i))
def ln(o: Nat) -> Nat: return fl(ot(o),oy(o))
@table(no(),6)
def og(o: Nat, i: Nat) -> Nat: return fg(ot(o),ox(o),oy(o),i)
@table(nn())
def pa0(i: Nat) -> Nat: return 0 if i==0 else 0 if dp0(i)==2 else pa0(i-1)+dp0(i)
@table(nn())
def fc0(i: Nat) -> Nat: return 0 if i==0 else 0 if dp0(i)==2 else fc0(i-1)+dg0(i-1)
def par(o: Nat, j: Nat, p: Nat) -> Nat: return pa0(st(o,j)+p)
def fc(o: Nat, j: Nat, p: Nat) -> Nat: return fc0(st(o,j)+p)
def dg(o: Nat, j: Nat, p: Nat) -> Nat: return dg0(st(o,j)+p)
def lst(o: Nat, j: Nat, p: Nat) -> Nat: return min(ls0(st(o,j)+p),33)
def anc(o: Nat, j: Nat, p: Nat) -> Nat: return p if j==0 else par(o,j-1,anc(o,j-1,p))
def dig(o: Nat, p: Nat, j: Nat) -> Nat: return lst(o,j,anc(o,j,p))
@table(no(),nz())
def ci(o: Nat, p: Nat) -> Nat: return 0 if p==0 else 0 if p>=cnt(o,0) else ci(o,p-1)+(1 if dig(o,p-1,ln(o))==dig(o,p-1,0) else 0)
def bs(o: Nat, k: Nat, p: Nat, d: Nat) -> Nat: return p if d==0 else bs(o,k,p+2**(d-1) if p+2**(d-1)<cnt(o,0) and ci(o,p+2**(d-1))<=k else p,d-1)
def oo(i: Nat) -> Nat: return sum(1 if co(o+1)<=i else 0 for o in range(no()))
@table(co(no()))
def cn0(i: Nat) -> Nat: return bs(oo(i),i-co(oo(i)),0,25)
def cn(o: Nat, k: Nat) -> Nat: return cn0(co(o)+k)
def tf(o: Nat, p: Nat, g: Nat, j: Nat) -> Nat:
 i=ln(o)-j if g%2==1 else j
 v=dig(o,p,(i+ln(o)//2)%ln(o) if g>3 and ot(o)==1 and ln(o)%2==0 else i)
 return sw(ox(o),v) if g//2%2==1 and (ot(o)==1 or 1<i and i+1<ln(o)) else v
def kid(o: Nat, j: Nat, r: Nat, v: Nat) -> Nat: return fc(o,j+1,r)+sum(1 if lst(o,j,fc(o,j+1,r)+k)<v else 0 for k in range(dg(o,j+1,r)))
def walk(o: Nat, p: Nat, g: Nat, j: Nat, r: Nat) -> Nat: return r if j==0 else walk(o,p,g,j-1,kid(o,j-1,r,tf(o,p,g,j-1)))
def img(o: Nat, p: Nat, g: Nat) -> Nat: return ci(o,p)*8 if g==0 else min(img(o,p,g-1),ci(o,walk(o,p,g,ln(o)+1,0))*8+g)
@table(co(no()),3)
def sy(i: Nat, h: Nat) -> Nat:
 o=oo(i); p=cn0(i)
 return walk(o,p,1,ln(o)+1,0) if h==0 else img(o,p,7) if h==1 else 0 if ot(o)==1 else sb(ox(o),dig(o,p,1),dig(o,p,2))+sb(ox(o),dig(o,p,ln(o)-1),dig(o,p,ln(o)-2))
def rev(o: Nat, k: Nat) -> Nat: return sy(co(o)+k,0)
@table(co(no())+1)
def rk(i: Nat) -> Nat: return 0 if i==0 else rk(i-1)+(1 if sy(i-1,1)%8==0 else 0)
def xz(o: Nat, m: Nat, k: Nat) -> Nat:
 y=sy(co(o)+k,1); c=xc(o,m)
 z=sum(xd(xo(o,m)+b*(rk(co(o+1))-rk(co(o)))+rk(co(o)+y//8)-rk(co(o)))*256**b for b in range(xb(o,m)))
 return z//2*2+(z+y*c+y//2*(c//2+sy(co(o)+k,2))+y//4*(c//4))%2
@table(nw(),256)
def v0(w: Nat, i: Nat) -> Real:
 k=(w-vo(wo(w),wm(w)))*256+i
 return vs(wo(w),wm(w))*gv(xz(wo(w),wm(w),k)) if k<nc(wo(w)) else 0
def vv(o: Nat, m: Nat, k: Nat) -> Real: return v0(vo(o,m)+k//256,k%256)
def gk(o: Nat, i: Nat, p: Nat, q: Nat) -> Nat: return gz(og(o,i),dig(o,q,i),dig(o,q,i+1),dig(o,p,i+1),dig(o,p,i))
def osc(o: Nat) -> Real: return prod(gs(og(o,i)) for i in range(ln(o)))
def er(o: Nat) -> Real: return sqrt(nc(o))*(abs(osc(o)/4611686018427387904)*(cnt(o,ln(o))*240))
assert all(ox(o)<8 and 4<=ln(o) and ln(o)<=6 and cnt(o,ln(o)+1)==1 for o in range(no()))
assert all(par(o,j,p)<cnt(o,j+1) and fc(o,j+1,par(o,j,p))<=p and p<fc(o,j+1,par(o,j,p))+dg(o,j+1,par(o,j,p)) for o in range(no()) for j in range(ln(o)+1) for p in range(cnt(o,j)))
assert all(dg(o,j+1,r)<=34 and all(fc(o,j+1,r)+k<cnt(o,j) and par(o,j,fc(o,j+1,r)+k)==r and all(lst(o,j,fc(o,j+1,r)+k)!=lst(o,j,fc(o,j+1,r)+l) or k==l for l in range(dg(o,j+1,r))) for k in range(dg(o,j+1,r))) and all((sum(ad(og(o,j-1),a,v) for a in range(34)) if j==ln(o) else ad(og(o,j),v,lst(o,j+1,r)))==0 or sum(1 if lst(o,j,fc(o,j+1,r)+k)==v else 0 for k in range(dg(o,j+1,r)))!=0 for v in range(34)) for o in range(no()) for j in range(ln(o)+1) for r in range(cnt(o,j+1)))
assert all(cn(o,k)<cnt(o,0) and dig(o,cn(o,k),ln(o))==dig(o,cn(o,k),0) and ci(o,cn(o,k))==k and all(dig(o,rev(o,k),ln(o)-j)==dig(o,cn(o,k),j) for j in range(ln(o)+1)) for o in range(no()) for k in range(nc(o)))
assert all(dig(o,p,ln(o))!=dig(o,p,0) or ci(o,p)<nc(o) and cn(o,ci(o,p))==p for o in range(no()) for p in range(cnt(o,0)))
def fm(g: Nat, x: Nat) -> Nat: return g*(x//4294967296)+g*(x%4294967296)//4294967296
def term(z: Nat, x: Nat) -> Nat: return fm(z//2,x if z%2==0 else 2*4611686018427387904-x)
def row(o: Nat, p: Nat, q: Nat, i: Nat) -> Nat: return 2*4611686018427387904 if i==0 else term(gk(o,i-1,p,q),row(o,p,q,i-1))+4611686018427387904-gk(o,i-1,p,q)//2*1073741824
def enc(z: Nat, u: Nat) -> Nat: return 4611686018427387904+z//2*u if z%2==0 else 4611686018427387904-z//2*u
def xu(a: Nat, b: Nat) -> Nat: ...
def xin(o: Nat, h: Nat, m: Nat, k: Nat) -> Nat: return min(enc(xz(o,m,k),xu(o,m)) if h==0 else row(o,cn(o,m),cn(o,k),ln(o)),2*4611686018427387904)
def xi(o: Nat, h: Nat, m: Nat, k: Nat) -> Real: return vv(o,m,k)/xs(o,m) if h==0 else prod(gv(gk(o,i,cn(o,m),cn(o,k))) for i in range(ln(o)))
def run(o: Nat, h: Nat, m: Nat) -> Real:
 @table(cnt(o,0))
 def tz(r: Nat) -> Nat: return xin(o,h,m,ci(o,r)) if dig(o,r,ln(o))==dig(o,r,0) else 4611686018427387904
 def t0(p: Nat, r: Nat) -> Nat: return tz(r)
 @table(cnt(o,0))
 def l0(r: Nat) -> Nat: return lst(o,0,r)
 @table(cnt(o,1))
 def l1(r: Nat) -> Nat: return lst(o,1,r)
 @table(cnt(o,2))
 def l2(r: Nat) -> Nat: return lst(o,2,r)
 @table(cnt(o,3))
 def l3(r: Nat) -> Nat: return lst(o,3,r)
 @table(cnt(o,4))
 def l4(r: Nat) -> Nat: return lst(o,4,r)
 @table(cnt(o,5))
 def l5(r: Nat) -> Nat: return lst(o,5,r)
 @table(cnt(o,6))
 def l6(r: Nat) -> Nat: return lst(o,6,r)
 h0=og(o,0); z0=cnt(o,ln(o)-1) if 0<ln(o) else 0
 @table(z0)
 def ux0(p: Nat) -> Nat: return par(o,ln(o)-1,p)
 @table(z0)
 def cx0(p: Nat) -> Nat: return lst(o,ln(o)-1+1,ux0(p))
 @table(z0)
 def dx0(p: Nat) -> Nat: return lst(o,ln(o)-1,p)
 @table(cnt(o,1))
 def fcx0(p: Nat) -> Nat: return fc(o,1,p)
 @table(cnt(o,1))
 def dgx0(p: Nat) -> Nat: return dg(o,1,p)
 @table(z0,cnt(o,1))
 def t1(p: Nat, r: Nat) -> Nat:
  u=ux0(p); b=l1(r); c=cx0(p); d=dx0(p); f=fcx0(r); e=dgx0(r)
  return sum(term(gz(h0,c,d,b,l0(f+k)),t0(u,f+k)) for k in range(e))+4611686018427387904-sum(gz(h0,c,d,b,l0(f+k))//2 for k in range(e))*1073741824
 h1=og(o,1); z1=cnt(o,ln(o)-2) if 1<ln(o) else 0
 @table(z1)
 def ux1(p: Nat) -> Nat: return par(o,ln(o)-2,p)
 @table(z1)
 def cx1(p: Nat) -> Nat: return lst(o,ln(o)-2+1,ux1(p))
 @table(z1)
 def dx1(p: Nat) -> Nat: return lst(o,ln(o)-2,p)
 @table(cnt(o,2))
 def fcx1(p: Nat) -> Nat: return fc(o,2,p)
 @table(cnt(o,2))
 def dgx1(p: Nat) -> Nat: return dg(o,2,p)
 @table(min(z1,nq(ox(o)) if ot(o)==1 else max(nq(ox(o)),13)),nq(ox(o)) if ot(o)==1 else max(nq(ox(o)),13),cnt(o,2))
 def sx1(c: Nat, d: Nat, r: Nat) -> Nat: return sum(gz(h1,c,d,l2(r),l1(fcx1(r)+k))//2 for k in range(dgx1(r)))
 @table(z1,cnt(o,2))
 def t2(p: Nat, r: Nat) -> Nat:
  u=ux1(p); b=l2(r); c=cx1(p); d=dx1(p); f=fcx1(r); e=dgx1(r)
  return sum(term(gz(h1,c,d,b,l1(f+k)),t1(u,f+k)) for k in range(e))+4611686018427387904-sx1(c,d,r)*1073741824
 h2=og(o,2); z2=cnt(o,ln(o)-3) if 2<ln(o) else 0
 @table(z2)
 def ux2(p: Nat) -> Nat: return par(o,ln(o)-3,p)
 @table(z2)
 def cx2(p: Nat) -> Nat: return lst(o,ln(o)-3+1,ux2(p))
 @table(z2)
 def dx2(p: Nat) -> Nat: return lst(o,ln(o)-3,p)
 @table(cnt(o,3))
 def fcx2(p: Nat) -> Nat: return fc(o,3,p)
 @table(cnt(o,3))
 def dgx2(p: Nat) -> Nat: return dg(o,3,p)
 @table(min(z2,nq(ox(o)) if ot(o)==1 else max(nq(ox(o)),13)),nq(ox(o)) if ot(o)==1 else max(nq(ox(o)),13),cnt(o,3))
 def sx2(c: Nat, d: Nat, r: Nat) -> Nat: return sum(gz(h2,c,d,l3(r),l2(fcx2(r)+k))//2 for k in range(dgx2(r)))
 @table(z2,cnt(o,3))
 def t3(p: Nat, r: Nat) -> Nat:
  u=ux2(p); b=l3(r); c=cx2(p); d=dx2(p); f=fcx2(r); e=dgx2(r)
  return sum(term(gz(h2,c,d,b,l2(f+k)),t2(u,f+k)) for k in range(e))+4611686018427387904-sx2(c,d,r)*1073741824
 h3=og(o,3); z3=cnt(o,ln(o)-4) if 3<ln(o) else 0
 @table(z3)
 def ux3(p: Nat) -> Nat: return par(o,ln(o)-4,p)
 @table(z3)
 def cx3(p: Nat) -> Nat: return lst(o,ln(o)-4+1,ux3(p))
 @table(z3)
 def dx3(p: Nat) -> Nat: return lst(o,ln(o)-4,p)
 @table(cnt(o,4))
 def fcx3(p: Nat) -> Nat: return fc(o,4,p)
 @table(cnt(o,4))
 def dgx3(p: Nat) -> Nat: return dg(o,4,p)
 @table(min(z3,nq(ox(o)) if ot(o)==1 else max(nq(ox(o)),13)),nq(ox(o)) if ot(o)==1 else max(nq(ox(o)),13),cnt(o,4))
 def sx3(c: Nat, d: Nat, r: Nat) -> Nat: return sum(gz(h3,c,d,l4(r),l3(fcx3(r)+k))//2 for k in range(dgx3(r)))
 @table(z3,cnt(o,4))
 def t4(p: Nat, r: Nat) -> Nat:
  u=ux3(p); b=l4(r); c=cx3(p); d=dx3(p); f=fcx3(r); e=dgx3(r)
  return sum(term(gz(h3,c,d,b,l3(f+k)),t3(u,f+k)) for k in range(e))+4611686018427387904-sx3(c,d,r)*1073741824
 h4=og(o,4); z4=cnt(o,ln(o)-5) if 4<ln(o) else 0
 @table(z4)
 def ux4(p: Nat) -> Nat: return par(o,ln(o)-5,p)
 … (30 more lines like those above)
  return sum(term(gz(h5,c,d,b,l5(f+k)),t5(u,f+k)) for k in range(e))+4611686018427387904-sx5(c,d,r)*1073741824
 Z=osc(o)/4611686018427387904
 @table(nc(o))
 def y(k: Nat) -> Real: return Z*sum(real(t4(rev(o,k),r) if ln(o)==4 else t5(rev(o,k),r) if ln(o)==5 else t6(rev(o,k),r))-4611686018427387904 for r in range(cnt(o,ln(o))))
 s=m%2; U=sn(s)*xs(o,m)
 return (sqrt(sum(y(k)*y(k) for k in range(nc(o))))+er(o))*abs(osc(o)) if h==1 else real(0) if sqrt(sum((U*y(k)-g1(o,s,m//2,m//2)*vv(o,m,k))**2 for k in range(nc(o))))+abs(U)*er(o)<=rr(o,s,m//2) and all(abs(U*sum(v0(vo(o,2*i+s)+k//256,k%256)*y(k) for k in range(nc(o)))-g1(o,s,i,m//2))+1.01*(abs(U)*er(o))<=eps for i in range(nv(o,s))) else 1
assert all(nv(o,s)<=80 and (nv(o,s)<=i or xs(o,2*i+s)!=0 and all(abs(real(xin(o,0,2*i+s,k))-4611686018427387904-4611686018427387904*xi(o,0,2*i+s,k))<=36 for k in range(nc(o))) and run(o,0,2*i+s)==0) for i in range(80) for s in range(2) for o in range(no()))
@table(no(),2,80,80)
def g0(o: Nat, s: Nat, i: Nat, j: Nat) -> Real: return sum(v0(vo(o,2*i+s)+k//256,k%256)*v0(vo(o,2*j+s)+k//256,k%256) for k in range(nc(o))) if i<=j and j<nv(o,s) else 0
def gg(o: Nat, s: Nat, i: Nat, j: Nat) -> Real: return g0(o,s,min(i,j),max(i,j))
assert all(gg(o,s,i,i)<=1.01 and abs(g1(o,s,i,i))<=2 for s in range(2) for o in range(no()) for i in range(nv(o,s)))
def gm(o: Nat, s: Nat, A: Real, Z: Real, i: Nat, j: Nat) -> Real: return (1+A*Z-Z*(g1(o,s,i,i)+g1(o,s,j,j)))*g1(o,s,i,j)+(Z*g1(o,s,i,i)*g1(o,s,j,j)-A)*gg(o,s,i,j)
def ge(o: Nat, s: Nat, A: Real, Z: Real, b: Nat, k: Nat) -> Real: return sum((Z*rr(o,s,b+i)**2+eps*(1+A*Z+4*Z))/gm(o,s,A,Z,b+i,b+i) for i in range(k))
def qr(n: Nat, j: Nat) -> Nat: return qr0(qo(n)+j)
def qw(n: Nat, j: Nat) -> Real: return qw0(qo(n)+j)
def lo(n: Nat, s: Nat, i: Nat) -> Real: return max(val(bl0(bo(n,s)+i)),0)
def hi(n: Nat, s: Nat, i: Nat) -> Real: return val(bh0(bo(n,s)+i))
def bm(n: Nat, s: Nat, i: Nat) -> Real: return bm0(bo(n,s)+i)
def use(n: Nat, r: Nat, k: Nat, s: Nat) -> Nat: return 1 if ft(r)==arg(n,0) and fx(r)==arg(n,1) and fy(r)==arg(n,2) and sg(r)==s and (r<n and kd(r)==k or r==n and kd(r)==3-k) else 0
def uq(n: Nat, j: Nat, t: Nat, x: Nat, y: Nat) -> Nat: return 1 if ft(qr(n,j))==t and fx(qr(n,j))==x and fy(qr(n,j))==y and kd(qr(n,j))==0 and (qr(n,j)<n and 0<=qw(n,j) or qr(n,j)==n and qw(n,j)<=0) or qw(n,j)==0 else 0
def qc(n: Nat, j: Nat, k: Nat) -> Real: return qw(n,j)*pc(qr(n,j),k)
def tl(A: Real, e: Nat, C: Real, X: Real) -> Real: return A*(C**e+e*C**(e-1)*(X-C)) if 0<=A else A*X**e
def low(n: Nat, s: Nat, o: Nat, C: Real, X: Real) -> Real: return sum(tl(qc(n,j,k)*sn(s)**(pe(qr(n,j),k)-o),pe(qr(n,j),k)-o,C,X) for j in range(qn(n)) for k in range(pn(qr(n,j))))
def pos(n: Nat, s: Nat, o: Nat, M: Real, d: Nat, L: Real, H: Real) -> Nat: return 0 if d==0 else 1 if H<L or M<=low(n,s,o,(L+H)/2,L) and M<=low(n,s,o,(L+H)/2,H) else pos(n,s,o,M,d-1,L,(L+H)/2) if pos(n,s,o,M,d-1,(L+H)/2,H)==1 else 0
def lz(n: Nat) -> Real: return real(0) if arg(n,4)==0 else 1/val(arg(n,6))
def ex(n: Nat) -> Nat: return pe(n,0)
def qp(A: Real, B: Real, C: Real, L: Real, H: Real) -> Nat: return 1 if 0<=A+B*L+C*L**2 and 0<=A+B*H+C*H**2 and (C<=0 or 0<=B+2*C*L or B+2*C*H<=0 or B**2<=4*A*C) else 0
def cross(t: Nat, x: Nat, y: Nat, c: Nat, u: Nat, a: Nat, b: Nat, d: Nat) -> Nat: return 1 if t==0 and u==0 and x==b and y==a and c==d or t<2 and u==t and x==a and y==d and c==b or t==1 and u==0 and 6<=x and x<8 and a==y and b==c and d==x-2 else 0
assert all(ft(n)<3 and (ft(n)==0 or fx(n)<8) and sg(n)<2 and arg(n,0)<3 and (arg(n,0)==0 or arg(n,1)<8) and ( rule(n)<2 and all((lo(n,s,i)<=0 or use(n,bl0(bo(n,s)+i),2,s)==1 and i<=ix(bl0(bo(n,s)+i))) and use(n,bh0(bo(n,s)+i),1,s)==1 and ix(bh0(bo(n,s)+i))<=i for s in range(2) for i in range(bn(n,s)+1)) and ( rule(n)==0 and arg(n,3)%2==0 and 0<arg(n,3) and all(uq(n,j,arg(n,0),arg(n,1),arg(n,2))==1 and all(arg(n,3)<=pe(qr(n,j),k) for k in range(pn(qr(n,j)))) for j in range(qn(n))) and all(pos(n,s,arg(n,3),0,36,0,hi(n,s,bn(n,s)))==1 and all(pos(n,s,0,bm(n,s,i),36,lo(n,s,i),hi(n,s,i))==1 for i in … (2660 more characters)
def fin(i: Nat) -> Nat: ...
def fz(n: Nat, t: Nat, x: Nat, y: Nat, c: Nat) -> Nat: return 1 if n<ncl() and kd(n)==0 and pn(n)==1 and pc(n,0)==1 and ft(n)==t and fx(n)==x and fy(n)==y and pe(n,0)==c and 0<val(n) else 0
fu=fin(0); fn=fin(1); fe=fin(2); fv=fin(3); fp=fin(4); fa=2*fin(5)+2; fb=2*fin(6)+2; fd=2*fin(7)+2; fh=2*fin(8)+2
fU=log(val(fu))/(fa*fb*fd)
fL=log(val(fv))-log(val(fe))/fh-log(val(fn))/(fh*fh)
assert fz(fu,0,fa,fb,fd)==1 and fz(fn,1,3*fp,fh,fh)==1 and fz(fe,2,3*fp+1,0,fh)==1 and fp<2 and fv<ncl() and kd(fv)==2 and ft(fv)==2 and fx(fv)==3*fp+1 and fy(fv)==1 and sg(fv)==0 and 0<val(fv)
assert fU-log(ze)<=0.36235900061 and 0.36230204691<=fL-log(ze)
```

The certificate's arrays, by value or by size: fin = [56945, 57183, 57184, 7042, 0, 23, 23, 31, 31]; bl0: 382688; qr0: 137184; ft: 57185; fx: 57185; fy: 57185; kd: 57185; sg: 57185; ix: 57185; rule: 57185; val: 57185; pn: 57185; pe: 57185 × 5; pc: 57185 × 5; qn: 57185; qo: 57185; bn: 57185 × 2; bo: 57185 × 2; arg: 57185 × 8; qw0: 137184; bh0: 382688; bm0: 382688; gz: 40 × 34 × 34 × 34 × 34; gs0: 40; hs = [[[1, 2, 0, 0], [3, 0, 0, 0], [0, 0, 0, 0], [0, 0, 0, 0]], [[1, 2, 0, 0], [3, 0, 0, 0], [4, 0, 0, 0], [0, 0, 0, 0]]]; pw: 2 × 8 × 8 × 8 × 8; cd: 8 × 34; nq = [5, 8, 13, 10, 15, 25, 7, 11]; sw: 8 × 34; lad: 8 × 6 × 4 × 4; sb: 8 × 34 × 34; co: 24; ls0: 8302381; ot = [1, 1, 1, 1, 1, 1, 1, 1, 1, 1, 1, 2, 2, 2, 2, 2, 2, 1, 1, 1, 2, 2, 2]; ox = [6, 6, 6, 0, 0, 0, 1, 1, 1, 7, 7, 0, 0, 0, 1, 1, 1, 2, 2, 2, 2, 2, 2]; oy = [6, 4, 5, 6, 4, 5, 6, 4, 5, 6, 5, 0, 1, 2, 0, 1, 2, 6, 4, 5, 0, 1, 2]; cnt: 23 × 8; st: 23 × 8; nc: 23; nv: 23 × 2; g1: 23 × 2 × 80 × 80; rr: 23 × 2 × 80; dp0: 8302381; dg0: 8302381; wo: 69482; xd: 8574980; wm: 69482; vo: 23 × 9000; xo: 23 × 9000; xb: 23 × 9000; xc: 23 × 9000; xu: 23 × 9000; xs: 23 × 9000; vs: 23 × 9000; no = 23; nn = 8302381; nw = 69482; nz = 3729091; ncl = 57185.

## Proof for the lower bound

Comments that start with `-->` or `/->` are Lean's own output: what is new in the first goal and its hypotheses before the next tactic, apart from very long entries. In them, … is a subterm that hasn't changed since that goal or hypothesis was last shown.

```lean
section -- H.Lin

open Finset Matrix
noncomputable section
namespace H
variable {ι κ : Type} [Fintype ι] [DecidableEq ι] [Fintype κ]
abbrev Eu (ι : Type) := EuclideanSpace ℝ ι
structure Dg (M : Matrix ι ι ℝ) where
  μ : ι → ℝ
  U : (ι → ℝ) →ₗ[ℝ] Eu ι
  ip : ∀ x y, inner ℝ (U x) (U y) = x ⬝ᵥ y
  ev : ∀ x k, U (M *ᵥ x) k = μ k * U x k
  tr : ∀ c, trace (M ^ c) = ∑ k, μ k ^ c
lemma ipe (x y : Eu ι) : inner ℝ x y = ∑ k, x k * y k := by simp [PiLp.inner_apply, mul_comm]
def dia {M : Matrix ι ι ℝ} (h : M.IsHermitian) : Dg M where
  μ := h.eigenvalues
  U := h.eigenvectorBasis.repr.toLinearMap ∘ₗ (WithLp.linearEquiv 2 ℝ _).symm.toLinearMap
  ip x y := (h.eigenvectorBasis.repr.inner_map_map _ _).trans (ipe _ _)
  ev x k := by
    --> ⊢ ((↑h.eigenvectorBasis.repr.toLinearEquiv ∘ₗ ↑(WithLp.linearEquiv 2 ℝ (ι → ℝ)).symm) (M *ᵥ x)).ofLp k = h.eigenvalues k * ((↑h.eigenvectorBasis.repr.toLinearEquiv ∘ₗ ↑(WithLp.linearEquiv 2 ℝ (ι → ℝ)).symm) x).ofLp k
    have e (y : ι → ℝ) : h.eigenvectorBasis.repr (WithLp.toLp 2 y) k = h.eigenvectorBasis k ⬝ᵥ y := by
      rw [OrthonormalBasis.repr_apply_apply, ipe]; /-> ⊢ ∑ k_1, (h.eigenvectorBasis k).ofLp k_1 * (WithLp.toLp 2 y).ofLp k_1 = (h.eigenvectorBasis k).ofLp ⬝ᵥ y -/ rfl
    simp [e, dotProduct_mulVec, ← mulVec_transpose, show Mᵀ = M from h, h.mulVec_eigenvectorBasis]
  tr c := by
    --> ⊢ (M ^ c).trace = ∑ k, h.eigenvalues k ^ c
    conv_lhs => rw [h.spectral_theorem, ← map_pow, Unitary.conjStarAlgAut_apply, trace_mul_cycle]
    --> ⊢ (star ↑h.eigenvectorUnitary * ↑h.eigenvectorUnitary * diagonal (RCLike.ofReal ∘ h.eigenvalues) ^ c).trace = ∑ k, h.eigenvalues k ^ c
    simp [diagonal_pow]
def Mom (μ : ι → ℝ) (m : ℕ → ℝ) := ∃ w : ι → ℝ, (∀ k, 0 ≤ w k) ∧ ∀ j < 3, m j = ∑ k, w k * μ k ^ j
lemma Dg.mom {M : Matrix ι ι ℝ} (D : Dg M) (B : Matrix ι ι ℝ) {m : ℕ → ℝ}
    (h : ∀ j < 3, m j = trace (B * (M ^ j * Bᵀ))) : Mom D.μ m := by
  have e (j x k) : D.U (M ^ (j:ℕ) *ᵥ x) k = D.μ k ^ j * D.U x k := by
    induction j <;> simp [*, pow_succ', ← mulVec_mulVec, D.ev, mul_assoc]
  refine ⟨fun k => ∑ d, D.U (B d) k ^ 2, fun k => by positivity, fun j hj => (h j hj).trans ?_⟩
  --> j : ℕ;  hj : j < 3
  --> ⊢ (B * (M ^ j * Bᵀ)).trace = ∑ k, (fun k => ∑ d, (D.U (B d)).ofLp k ^ 2) k * D.μ k ^ j
  show ∑ d, B d ⬝ᵥ (M ^ j *ᵥ B d) = _
  --> ⊢ ∑ d, B d ⬝ᵥ M ^ j *ᵥ B d = ∑ k, (fun k => ∑ d, (D.U (B d)).ofLp k ^ 2) k * D.μ k ^ j
  simp only [← D.ip, ipe, e, sum_mul]
  --> ⊢ ∑ x, ∑ x_1, (D.U (B x)).ofLp x_1 * (D.μ x_1 ^ j * (D.U (B x)).ofLp x_1) = ∑ x, ∑ i, (D.U (B i)).ofLp x ^ 2 * D.μ x ^ j
  rw [sum_comm]; congr! 2; /-> x✝¹ : ι;  a✝¹ : x✝¹ ∈ univ;  x✝ : ι;  a✝ : x✝ ∈ univ  ⊢ (D.U (B x✝)).ofLp x✝¹ * (D.μ x✝¹ ^ j * (D.U (B x✝)).ofLp x✝¹) = (D.U (B x✝)).ofLp x✝¹ ^ 2 * D.μ x✝¹ ^ j -/ ring
lemma Mom.nn {μ : ι → ℝ} {m} (h : Mom μ m) (q : ℕ → ℝ) (hq : ∀ k, 0 ≤ q 0 + q 1 * μ k + q 2 * μ k ^ 2) :
    0 ≤ ∑ j ∈ range 3, q j * m j := by
  obtain ⟨w, h, e⟩ := h
  --> w : ι → ℝ;  h : ∀ (k : ι), 0 ≤ w k;  e : ∀ j < 3, m j = ∑ k, w k * μ k ^ j
  simp [sum_range_succ, e, mul_sum, ← sum_add_distrib]
  --> ⊢ 0 ≤ ∑ x, (q 0 * w x + q 1 * (w x * μ x) + q 2 * (w x * μ x ^ 2))
  exact sum_nonneg fun k _ => by linarith [mul_nonneg (h k) (hq k)]
lemma sorted (f : ι → ℝ) (h : ∀ k, 0 ≤ f k) : ∃ (ν : ℕ → ℝ) (p : ι → ℕ), Antitone ν ∧ (∀ i, 0 ≤ ν i) ∧ p.Injective ∧
    (∀ k, ν (p k) = f k) ∧ ∀ i ∉ Set.range p, ν i = 0 := by
  let e := (Fintype.equivFin ι).symm
  let s := (Tuple.sort (fun i => -f (e i))).trans e
  have m (i j) (h : i ≤ j) : f (s j) ≤ f (s i) := neg_le_neg_iff.1 (Tuple.monotone_sort (fun i => -f (e i)) h)
  clear_value s
  refine ⟨fun i => if h : i < _ then f (s ⟨i, h⟩) else 0, fun k => s.symm k, fun i j l => ?_, by grind, Fin.val_injective.comp s.symm.injective, by simp, fun i hi => dif_neg fun h => hi ⟨s ⟨i, h⟩, by simp⟩⟩
  --> i j : ℕ;  l : i ≤ j
  --> ⊢ (fun i => if h : i < Fintype.card ι then f (s ⟨i, h⟩) else 0) j ≤ (fun i => if h : i < Fintype.card ι then f (s ⟨i, h⟩) else 0) i
  dsimp only; split_ifs; /-> h✝¹ : j < Fintype.card ι;  h✝ : i < Fintype.card ι  ⊢ f (s ⟨j, h✝¹⟩) ≤ f (s ⟨i, h✝⟩) -/ exacts [m _ _ l, by omega, h _, le_rfl]
def QF (μ : ι → ℝ) (A Z : ℝ) (x y : Eu ι) := ∑ k, (μ k - A) * (1 - Z * μ k) * (x k * y k)
lemma lehm (μ : ι → ℝ) (A Z : ℝ) (V : κ → Eu ι) (h : #{k | 0 < (μ k - A) * (1 - Z * μ k)} < Fintype.card κ)
    (G : κ → κ → ℝ) (e : κ → ℝ) (he : ∀ i j, G i j - QF μ A Z (V i) (V j) ∈ Set.Icc (-(e i * e j)) (e i * e j)) (hd : ∀ i, 0 < G i i)
    (t : ℝ) (ht : ∑ i, e i ^ 2 / G i i < t) (hp : ∀ c : κ → ℝ, t * ∑ i, G i i * c i ^ 2 ≤ ∑ i, ∑ j, c i * G i j * c j) : False := by
  obtain ⟨c, hc, i, hi⟩ := (Fintype.not_linearIndependent_iff (R := ℝ) (v := fun i (k : {k // 0 < (μ k - A) * (1 - Z * μ k)}) => V i k.1)).1
    fun l => h.not_ge (by simpa [Fintype.card_subtype] using l.fintype_card_le_finrank)
  --> c : κ → ℝ;  hc : (∑ i, c i • fun k => (V i).ofLp ↑k) = 0;  i : κ;  hi : c i ≠ 0
  have n (i) : 0 ≤ G i i * c i ^ 2 := mul_nonneg (hd i).le (sq_nonneg _)
  have h0 : 0 < ∑ i, G i i * c i ^ 2 := sum_pos' (fun i _ => n i) ⟨i, mem_univ _, mul_pos (hd i) (by positivity)⟩
  have h1 : ∑ i, ∑ j, c i * QF μ A Z (V i) (V j) * c j ≤ 0 := by
    trans ∑ k, (μ k - A) * (1 - Z * μ k) * ((∑ i, c i * V i k) * ∑ i, c i * V i k)
    --> ⊢ … ≤ ∑ k, (μ k - A) * (1 - Z * μ k) * ((∑ i, c i * (V i).ofLp k) * ∑ i, c i * (V i).ofLp k)
    · simp only [QF, mul_sum, sum_mul]; rw [sum_comm_cycle]; apply le_of_eq; congr! 3; /-> x✝² : ι;  a✝² : x✝² ∈ univ;  a✝¹ : x✝¹ ∈ univ;  a✝ : x✝ ∈ univ  ⊢ c x✝¹ * ((μ x✝² - A) * (1 - Z * μ x✝²) * ((V x✝¹).ofLp x✝² * (V x✝).ofLp x✝²)) * c x✝ = (μ x✝² - A) * (1 - Z * μ x✝²) * (c x✝ * (V x✝).ofLp x✝² * (c x✝¹ * (V x✝¹).ofLp x✝²)) -/ ring
    --> ⊢ ∑ k, (μ k - A) * (1 - Z * μ k) * ((∑ i, c i * (V i).ofLp k) * ∑ i, c i * (V i).ofLp k) ≤ 0
    refine sum_nonpos fun k _ => ?_
    --> k : ι;  x✝ : k ∈ univ
    rcases lt_or_ge 0 ((μ k - A) * (1 - Z * μ k)) with l | l
    --> l : 0 < (μ k - A) * (1 - Z * μ k)
    · have := congrFun hc ⟨k, l⟩; simp at this; /-> this : ∑ x, c x * (V x).ofLp k = 0 -/ simp [this]
    --> l : (μ k - A) * (1 - Z * μ k) ≤ 0
    exact mul_nonpos_of_nonpos_of_nonneg l (mul_self_nonneg _)
  have h2 : ∑ i, ∑ j, c i * (G i j - QF μ A Z (V i) (V j)) * c j ≤ (∑ i, |c i| * e i) ^ 2 := by
    rw [sq, sum_mul_sum]; gcongr 2 with i _ j
    --> hi : c i✝ ≠ 0;  a✝¹ : i ∈ univ;  j : κ;  a✝ : j ∈ univ
    --> ⊢ c i * (G i j - QF μ A Z (V i) (V j)) * c j ≤ |c i| * e i * (|c j| * e j)
    grw [le_abs_self (_ * c j), abs_mul, abs_mul, abs_le.2 (he i j)]; /-> ⊢ |c i| * (e i * e j) * |c j| ≤ |c i| * e i * (|c j| * e j) -/ linarith
  have h3 := sum_sq_le_sum_mul_sum_of_sq_le_mul univ (r := fun i => |c i| * e i) (fun i _ => div_nonneg (sq_nonneg (e i)) (hd i).le) (fun i _ => n i)
    fun i _ => by have := hd i; rw [mul_pow, sq_abs]; apply le_of_eq; /-> hi : c i✝ ≠ 0;  x✝ : i ∈ univ;  this : 0 < G i i  ⊢ c i ^ 2 * e i ^ 2 = e i ^ 2 / G i i * (G i i * c i ^ 2) -/ field_simp
  --> h3 : (∑ i, |c i| * e i) ^ 2 ≤ (∑ i, e i ^ 2 / G i i) * ∑ i, G i i * c i ^ 2
  simp only [mul_sub, sub_mul, sum_sub_distrib] at h2
  --> h2 : ∑ x, ∑ x_1, c x * G x x_1 * c x_1 - ∑ x, ∑ x_1, c x * QF μ A Z (V x) (V x_1) * c x_1 ≤ (∑ i, |c i| * e i) ^ 2
  nlinarith [hp c]
def nx {n} (i : Fin n) : Fin n := ⟨(i + 1) % n, Nat.mod_lt _ i.pos⟩
def Rg (n) (K : ℕ → Matrix ι ι ℝ) := ∑ y : Fin n → ι, ∏ i : Fin n, K i (y i) (y (nx i))
def Pr (K : ℕ → Matrix ι ι ℝ) : ℕ → Matrix ι ι ℝ | 0 => 1 | n + 1 => Pr K n * K n
lemma path (K : ℕ → Matrix ι ι ℝ) (n) (B : Matrix ι ι ℝ) : trace (Pr K n * B) =
    ∑ y : Fin (n + 1) → ι, (∏ i : Fin n, K i (y i.castSucc) (y i.succ)) * B (y (Fin.last n)) (y 0) := by
  induction n generalizing B with
  --> ⊢ (Pr K 0 * B).trace = ∑ y, (∏ i, K (↑i) (y i.castSucc) (y i.succ)) * B (y (Fin.last 0)) (y 0)
  | zero => simp [Pr, trace, ← (Equiv.funUnique (Fin 1) ι).symm.sum_comp]
  | succ n h =>
    --> h : ∀ (B : Matrix ι ι ℝ), (Pr K n * B).trace = ∑ y, (∏ i, K (↑i) (y i.castSucc) (y i.succ)) * B (y (Fin.last n)) (y 0)
    --> ⊢ (Pr K (n + 1) * B).trace = ∑ y, (∏ i, K (↑i) (y i.castSucc) (y i.succ)) * B (y (Fin.last (n + 1))) (y 0)
    rw [Pr, mul_assoc, h, ← (Fin.snocEquiv fun _ : Fin (n + 2) => ι).sum_comp, Fintype.sum_prod_type_right]
    --> ⊢ ∑ y, … * (K n * B) (y (Fin.last n)) (y 0) = ∑ y, ∑ x, (∏ i, K (↑i) ((Fin.snocEquiv fun x => ι) (x, y) i.castSucc) ((Fin.snocEquiv fun x => ι) (x, y) i.succ)) * B ((Fin.snocEquiv fun x => ι) (x, y) (Fin.last (n + 1))) ((Fin.snocEquiv fun x => ι) (x, y) 0)
    simp [Fin.prod_univ_castSucc, Matrix.mul_apply, mul_sum, mul_assoc, ← Fin.castSucc_succ]
lemma Rg_eq (K : ℕ → Matrix ι ι ℝ) (n) : Rg (n + 1) K = trace (Pr K (n + 1)) := by
  have a (i : Fin n) : nx i.castSucc = i.succ := by ext; /-> ⊢ ↑(nx i.castSucc) = ↑i.succ -/ simp [nx]
  have b : nx (Fin.last n) = 0 := by simp [nx]
  simp [Pr, path, Rg, Fin.prod_univ_castSucc, a, b]
lemma Dg.rg {M : Matrix ι ι ℝ} (D : Dg M) {c} (h : 0 < c) : Rg c (fun _ => M) = ∑ k, D.μ k ^ c := by
  have e (n) : Pr (fun _ => M) n = M ^ n := by induction n <;> simp [Pr, pow_succ, *]
  --> e : ∀ (n : ℕ), Pr (fun x => M) n = M ^ n
  obtain ⟨c, rfl⟩ := Nat.exists_eq_add_one.2 h
  --> h : 0 < c + 1  ⊢ (Rg (c + 1) fun x => M) = ∑ k, D.μ k ^ (c + 1)
  rw [Rg_eq, e, D.tr]

end H
end
end

section -- H.Model


open Finset Matrix Numerics
noncomputable section
namespace H
def Ch (n) (g : ℕ → ℕ) : Matrix (Fin n → Fin 34) (Fin n → Fin 34) ℝ := fun s t => ∏ i : Fin n, gr (g i) (s i) (s (nx i)) (t i) (t (nx i))
def LK (a b p k : ℕ) : Matrix (Fin a → Fin b → Fin 4) (Fin a → Fin b → Fin 4) ℝ := fun s t =>
  ∏ i, ∏ j, lg p k (s i j) (s i (nx j)) (s (nx i) j) (s (nx i) (nx j)) (t i j) (t i (nx j)) (t (nx i) j) (t (nx i) (nx j))
def SS (t x y c : ℕ) := if t = 0 then Rg c fun _ => LK x y 0 0 else Rg c fun _ => Ch (fl t y) (fg t x y)
abbrev Ind {a b c} (y : Fin c → Fin a → Fin b → Fin 4) := ∀ k i j, (y k i j).1 + y (nx k) i j ≤ 1 ∧ (y k i j).1 + y k (nx i) j ≤ 1 ∧ (y k i j).1 + y k i (nx j) ≤ 1
def cZ (a b c) := #{y | @Ind a b c y}
lemma Zeq (a b c) : SS 0 a b c = cZ a b c * ze ^ (b * a * c) := by
  simp only [SS, if_true, Rg, LK, lg, Fintype.prod_ite_zero, Finset.prod_const, card_univ, Fintype.card_fin, pow_mul, ← sum_filter, sum_const, nsmul_eq_mul, cZ]
  congr! 4 with y
  --> y : Fin c → Fin a → Fin b → Fin 4;  a✝ : y ∈ univ  ⊢ (long)
  exact ⟨fun h k i j => by have := h k i j; omega, fun h k i j => by simp only [h _ _ _, and_self]⟩
lemma swA (a b c) : SS 0 a b c = SS 0 b a c := by
  rw [Zeq, Zeq, mul_comm a]; congr 2
  --> ⊢ cZ a b c = cZ b a c
  refine card_equiv (Equiv.piCongrRight fun _ => Equiv.piComm _) fun y => ?_
  --> y : Fin c → Fin a → Fin b → Fin 4
  --> ⊢ y ∈ {y | Ind y} ↔ (Equiv.piCongrRight fun x => Equiv.piComm fun a a_1 => Fin 4) y ∈ {y | Ind y}
  simp only [mem_filter_univ]; /-> ⊢ Ind y ↔ Ind ((Equiv.piCongrRight fun x => Equiv.piComm fun a a_1 => Fin 4) y) -/ constructor <;> exact fun h k i j => ⟨(h k j i).1, (h k j i).2.symm⟩
lemma swB (a b c) : SS 0 a b c = SS 0 a c b := by
  rw [swA, swA a, Zeq, Zeq, mul_right_comm a]; congr 2
  --> ⊢ cZ b a c = cZ c a b
  refine card_equiv (Equiv.piComm _) fun y => ?_
  --> y : Fin c → Fin b → Fin a → Fin 4
  --> ⊢ y ∈ {y | Ind y} ↔ (Equiv.piComm fun a_1 a_2 => Fin a → Fin 4) y ∈ {y | Ind y}
  simp only [mem_filter_univ]; /-> ⊢ Ind y ↔ Ind ((Equiv.piComm fun a_1 a_2 => Fin a → Fin 4) y) -/ constructor <;> exact fun h k i j => and_left_comm.1 (h i k j)
lemma Tsym (a b) : (LK a b 0 0).IsHermitian := by
  ext s t; simp only [conjTranspose_apply, star_trivial, LK, lg, if_true]; congr! 3; /-> s t : Fin a → Fin b → Fin 4;  x✝¹ : Fin a;  a✝¹ : x✝¹ ∈ univ;  x✝ : Fin b;  a✝ : x✝ ∈ univ  ⊢ (long) -/ omega
lemma fge (t x y i) : ∃ j < 5, fg t x y i = 5 * x + j := ⟨_, by unfold ps; split_ifs <;> omega, rfl⟩
lemma Dg.mm {ι} [Fintype ι] [DecidableEq ι] (K : ℕ → Matrix ι ι ℝ) (D : Dg (K 0)) (h : K 3 = (K 2)ᵀ) (g : K 4 = (K 1)ᵀ) {m : ℕ → ℝ}
    (e : ∀ j < 3, m j = Rg (j + 4) fun i => K (ps j i)) : Mom D.μ m := D.mom (K 1 * K 2) fun j hj => by
  --> ⊢ m j = (K 1 * K 2 * (K 0 ^ j * (K 1 * K 2)ᵀ)).trace
  rw [e j hj, Rg_eq]; /-> ⊢ (Pr (fun i => K (ps j i)) (j + 3 + 1)).trace = (K 1 * K 2 * (K 0 ^ j * (K 1 * K 2)ᵀ)).trace -/ interval_cases j <;> simp [Pr, ps, h, g, mul_assoc, sq]
variable (F : Facts)
include F
lemma swN {x} (h : x < 8) (a b) : SS 1 x a b = SS 1 x b a :=
  Fintype.sum_equiv (Equiv.piComm _) _ _ fun y => by simp only [Ch]; rw [prod_comm]; /-> ⊢ ∏ y_1, ∏ x_1, gr (fg 1 x a ↑y_1) ↑(y x_1 y_1) ↑(y x_1 (nx y_1)) ↑(y (nx x_1) y_1) ↑(y (nx x_1) (nx y_1)) = ∏ i, ∏ i_1, gr (fg 1 x b ↑i_1) ↑((Equiv.piComm fun a_1 a => Fin 34) y i i_1) ↑((Equiv.piComm fun a_1 a => Fin 34) y i (nx i_1)) ↑((Equiv.piComm fun a_1 a => Fin 34) y (nx i) i_1) ↑((Equiv.piComm fun a_1 a => Fin 34) y (nx i) (nx i_1)) -/ exact prod_congr rfl fun _ _ => prod_congr rfl fun _ _ => (F.1 x h _ (y ..).2 _ (y ..).2 _ (y ..).2 _ (y ..).2).2.2.2.2
lemma Csym (t y) {x} (h : x < 8) : (Ch (fl t y) (fg t x y)).IsHermitian := by
  ext s u; simp only [conjTranspose_apply, star_trivial, Ch]; refine prod_congr rfl fun i _ => ?_
  --> s u : Fin (fl t y) → Fin 34;  i : Fin (fl t y);  x✝ : i ∈ univ
  --> ⊢ gr (fg t x y ↑i) ↑(u i) ↑(u (nx i)) ↑(s i) ↑(s (nx i)) = gr (fg t x y ↑i) ↑(s i) ↑(s (nx i)) ↑(u i) ↑(u (nx i))
  obtain ⟨j, l, e⟩ := fge t x y i
  --> j : ℕ;  l : j < 5;  e : fg t x y ↑i = 5 * x + j
  rw [e, (F.1 x h _ (s _).2 _ (s _).2 _ (u _).2 _ (u _).2).2.2.2.1 j l]
lemma netw (a b) {x} (h : x < 8) : SS 1 x a b = Rg (ll x) fun i => LK a b (x / 3) (Numerics.lp x i) := by
  obtain ⟨q, c, v, l⟩ := F.2.1 x h
  --> q : nq x ≤ 34;  c : ∀ a < nq x, cd x a < 4 ^ ll x ∧ ∀ b < nq x, cd x a ≠ cd x b ∨ a = b
  --> v : ∀ z < 4 ^ ll x, (∑ a ∈ range (nq x), if cd x a = z then 1 else 0) ≠ 0 ∨ ∏ i ∈ range (ll x), lad x i (d4 z i) (d4 z ((i + 1) % ll x)) = 0
  --> l : ∀ i < ll x, ∀ a < 4, ∀ b < 4, ∀ c < 4, ∀ d < 4, ∀ e < 4, ∀ f < 4, ∀ g < 4, ∀ h < 4, lad x i a e ≠ 0 ∨ lg (x / 3) (Numerics.lp x i) a b c d e f g h = 0
  let e (s : Fin 34) (k : Fin (ll x)) : Fin 4 := ⟨d4 (cd x s) k, Nat.mod_lt _ (by omega)⟩
  have E (s : Fin 34) (h) : e s = finFunctionFinEquiv.symm ⟨_, (c s h).1⟩ := rfl
  --> E : ∀ (s : Fin 34) (h : ↑s < nq x), e s = finFunctionFinEquiv.symm ⟨cd x ↑s, ⋯⟩
  have w (a b c d : Fin 34) := (F.1 x h _ a.2 _ b.2 _ c.2 _ d.2).1
  --> w : ∀ (a b c d : Fin 34), gr (5 * x) ↑a ↑b ↑c ↑d = if ↑a < nq x ∧ ↑b < nq x ∧ ↑c < nq x ∧ ↑d < nq x then ∏ i ∈ range (ll x), lw x i ((i + 1) % ll x) (cd x ↑a) (cd x ↑b) (cd x ↑c) (cd x ↑d) else 0
  have n {y : Fin a → Fin b → Fin 34} (h : ∏ i, Ch b (fun _ => 5 * x) (y i) (y (nx i)) ≠ 0) (i j) : y i j < nq x := by
    simp only [Ch, prod_ne_zero_iff, w, ite_ne_right_iff] at h; /-> h : ∀ a_1 ∈ univ, ∀ a_3 ∈ univ, (↑(y a_1 a_3) < nq x ∧ ↑(y a_1 (nx a_3)) < nq x ∧ ↑(y (nx a_1) a_3) < nq x ∧ ↑(y (nx a_1) (nx a_3)) < nq x) ∧ ∀ a_5 ∈ range (ll x), lw x a_5 ((a_5 + 1) % ll x) (cd x ↑(y a_1 a_3)) (cd x ↑(y a_1 (nx a_3))) (cd x ↑(y (nx a_1) a_3)) (cd x ↑(y (nx a_1) (nx a_3))) ≠ 0 -/ exact (h i (mem_univ _) j (mem_univ _)).1.1
  have p (y : Fin a → Fin b → Fin 34) (h : ∀ i j, y i j < nq x) : ∏ i, Ch b (fun _ => 5 * x) (y i) (y (nx i)) =
      ∏ k : Fin _, LK a b (x / 3) (Numerics.lp x k) (fun i j => e (y i j) k) (fun i j => e (y i j) (nx k)) := by
    simp only [Ch, w, h, and_self, if_true, prod_range]; rw [prod_comm_cycle]; /-> ⊢ ∏ z, ∏ x_1, ∏ y_1, lw x (↑z) ((↑z + 1) % ll x) (cd x ↑(y x_1 y_1)) (cd x ↑(y x_1 (nx y_1))) (cd x ↑(y (nx x_1) y_1)) (cd x ↑(y (nx x_1) (nx y_1))) = … -/ rfl
  --> p : ∀ (y : Fin a → Fin b → Fin 34), (∀ (i : Fin a) (j : Fin b), ↑(y i j) < nq x) → ∏ i, Ch b (fun x_1 => 5 * x) (y i) (y (nx i)) = ∏ k, LK a b (x / 3) (Numerics.lp x ↑k) (fun i j => e (y i j) k) fun i j => e (y i j) (nx k)
  rw [swN F h]; show Rg a (fun _ => Ch b fun _ => 5 * x) = _
  --> ⊢ (Rg a fun x_1 => Ch b fun x_2 => 5 * x) = Rg (ll x) fun i => LK a b (x / 3) (Numerics.lp x i)
  refine sum_bij_ne_zero (fun y _ _ k i j => e (y i j) k) (by simp) (fun y _ hy z _ hz g => ?_) (fun z _ hz => ?_) fun y _ h => p y (n h)
  --> y : Fin a → Fin b → Fin 34;  x✝¹ : y ∈ univ
  --> hy : ∏ i, (fun x_1 => Ch b fun x_2 => 5 * x) (↑i) (y i) (y (nx i)) ≠ 0;  z : Fin a → Fin b → Fin 34
  --> x✝ : z ∈ univ;  hz : ∏ i, (fun x_1 => Ch b fun x_2 => 5 * x) (↑i) (z i) (z (nx i)) ≠ 0
  --> g : (fun k i j => e (y i j) k) = fun k i j => e (z i j) k  ⊢ y = z
  · funext i j
    --> i : Fin a;  j : Fin b  ⊢ y i j = z i j
    have : e (y i j) = e (z i j) := funext fun k => congr($g k i j)
    simp [E _ (n hy i j), E _ (n hz i j)] at this
    --> this : cd x ↑(y i j) = cd x ↑(z i j)
    exact Fin.ext (((c _ (n hy i j)).2 _ (n hz i j)).neg_resolve_left this)
  --> z : Fin (ll x) → Fin a → Fin b → Fin 4;  x✝ : z ∈ univ
  --> hz : ∏ i, (fun i => LK a b (x / 3) (Numerics.lp x i)) (↑i) (z i) (z (nx i)) ≠ 0
  --> ⊢ ∃ a_1, ∃ (_ : a_1 ∈ univ) (_ : ∏ i, (fun x_1 => Ch b fun x_2 => 5 * x) (↑i) (a_1 i) (a_1 (nx i)) ≠ 0), (fun k i j => e (a_1 i j) k) = z
  have this (i j) : ∃ s : Fin 34, s < nq x ∧ e s = fun k => z k i j := by
    obtain ⟨u, hu⟩ := finFunctionFinEquiv.symm.surjective fun k => z k i j
    --> u : Fin (4 ^ ll x);  hu : finFunctionFinEquiv.symm u = fun k => z k i j
    rcases v u u.2 with g | g
    --> g : (∑ a ∈ range (nq x), if cd x a = ↑u then 1 else 0) ≠ 0
    · simp at g; obtain ⟨s, g, f⟩ := g
      --> s : ℕ;  g : s < nq x;  f : cd x s = ↑u
      exact ⟨⟨s, by omega⟩, g, by rw [E _ g, ← hu]; /-> ⊢ finFunctionFinEquiv.symm ⟨cd x ↑⟨s, ⋯⟩, ⋯⟩ = finFunctionFinEquiv.symm u -/ simp [f]⟩
    --> g : ∏ i ∈ range (ll x), lad x i (d4 (↑u) i) (d4 (↑u) ((i + 1) % ll x)) = 0
    rw [prod_range, prod_eq_zero_iff] at g; obtain ⟨k, hk, g⟩ := g
    --> k : Fin (ll x);  hk : k ∈ univ;  g : lad x (↑k) (d4 ↑u ↑k) (d4 (↑u) ((↑k + 1) % ll x)) = 0
    have d (k : Fin _) : d4 u k = z k i j := congr(($hu k).1)
    erw [d, d (nx k)] at g
    --> g : lad x ↑k ↑(z k i j) ↑(z (nx k) i j) = 0
    exact (hz <| prod_eq_zero hk <| prod_eq_zero (mem_univ i) <| prod_eq_zero (mem_univ j) <| Or.neg_resolve_left (by apply l <;> apply Fin.is_lt) g).elim
  choose y g f using this
  --> y : Fin a → Fin b → Fin 34;  g : ∀ (i : Fin a) (j : Fin b), ↑(y i j) < nq x
  --> f : ∀ (i : Fin a) (j : Fin b), e (y i j) = fun k => z k i j
  exact ⟨y, mem_univ _, by simpa only [p y g, f] using hz, by simp [f]⟩
lemma mom0 (a b) {p} (h : p < 2) : Mom (dia (Tsym a b)).μ fun j => SS 1 (3 * p + j) a b :=
  Dg.mm (LK a b p) _ rfl rfl fun j hj => by
    --> ⊢ SS 1 (3 * p + j) a b = Rg (j + 4) fun i => LK a b p (ps j i)
    rw [netw F a b (by omega)]; /-> ⊢ (Rg (ll (3 * p + j)) fun i => LK a b ((3 * p + j) / 3) (Numerics.lp (3 * p + j) i)) = … -/ interval_cases p <;> interval_cases j <;> rfl
lemma mom1 (y) {x} (h : x < 8) : Mom (dia (Csym F 1 y h)).μ fun j => SS 2 x j y := by
  have w (a b c d : Fin 34) := (F.1 x h _ a.2 _ b.2 _ c.2 _ d.2).2
  --> w : ∀ (a b c d : Fin 34), gr (5 * x + 3) ↑a ↑b ↑c ↑d = gr (5 * x + 2) ↑b ↑a ↑d ↑c ∧ gr (5 * x + 4) ↑a ↑b ↑c ↑d = gr (5 * x + 1) ↑b ↑a ↑d ↑c ∧ (∀ i < 5, gr (5 * x + i) ↑a ↑b ↑c ↑d = gr (5 * x + i) ↑c ↑d ↑a ↑b) ∧ gr (5 * x) ↑a ↑b ↑c ↑d = gr (5 * x) ↑a ↑c ↑b ↑d
  let K (k) : Matrix (Fin y → Fin 34) (Fin y → Fin 34) ℝ := fun s t => ∏ i, gr (5 * x + k) (s i) (t i) (s (nx i)) (t (nx i))
  have this (M) (e : M = K 0) (D : Dg M) : Mom D.μ fun j => SS 2 x j y := by
    subst e
    --> D : Dg (K 0)
    refine Dg.mm K D ?_ ?_ fun j _ => Fintype.sum_equiv (Equiv.piComm _) _ _ fun _ => prod_comm
    --> ⊢ K 3 = (K 2)ᵀ
    all_goals ext s t; simp only [K, transpose_apply, (w _ _ _ _).1, (w _ _ _ _).2.1]; try rfl
  exact this _ (by ext s t; exact prod_congr rfl fun _ _ => (w ..).2.2.2) _

end H
end
end

section -- H.Eng

open Finset Matrix Numerics
noncomputable section
namespace H
def Ap (x : ℕ) (v e : ℝ) := x ≤ 2 * 2 ^ 62 ∧ |x - 2 ^ 62 - 2 ^ 62 * v| ≤ e
lemma term_ap {x v e} (z) (h : Ap x v e) : term z x ≤ z / 2 * 2 ^ 31 ∧ |term z x - (z / 2 : ℕ) * 2 ^ 30 - 2 ^ 62 * (gv z * v)| ≤ (z / 2 : ℕ) * (e / 2 ^ 32) + 1 := by
  have f (g x) : fm g x * 2 ^ 32 ≤ g * x ∧ g * x ≤ (fm g x + 1) * 2 ^ 32 := by
    have := congr(g * $(Nat.div_add_mod x 4294967296)); rw [mul_add, mul_left_comm] at this; unfold fm; /-> this : 4294967296 * (g * (x / 4294967296)) + g * (x % 4294967296) = g * x  ⊢ (g * (x / 4294967296) + g * (x % 4294967296) / 4294967296) * 2 ^ 32 ≤ g * x ∧ g * x ≤ (g * (x / 4294967296) + g * (x % 4294967296) / 4294967296 + 1) * 2 ^ 32 -/ omega
  obtain ⟨h, k⟩ := h
  --> h : x ≤ 2 * 2 ^ 62;  k : |↑x - 2 ^ 62 - 2 ^ 62 * v| ≤ e
  unfold term gv sn; generalize z / 2 = g
  --> g : ℕ
  --> ⊢ fm g (if z % 2 = 0 then x else 2 * 4611686018427387904 - x) ≤ g * 2 ^ 31 ∧ |↑(fm g (if z % 2 = 0 then x else 2 * 4611686018427387904 - x)) - ↑g * 2 ^ 30 - 2 ^ 62 * ((if z % 2 = 0 then 1 else -1) * ↑g / 4294967296 * v)| ≤ ↑g * (e / 2 ^ 32) + 1
  have a := f g x; have b := f g (2 * 2 ^ 62 - x); have c := g.cast_nonneg (α := ℝ); have d := x.cast_nonneg (α := ℝ)
  --> a : fm g x * 2 ^ 32 ≤ g * x ∧ g * x ≤ (fm g x + 1) * 2 ^ 32
  --> b : fm g (2 * 2 ^ 62 - x) * 2 ^ 32 ≤ g * (2 * 2 ^ 62 - x) ∧ g * (2 * 2 ^ 62 - x) ≤ (fm g (2 * 2 ^ 62 - x) + 1) * 2 ^ 32
  --> c : 0 ≤ ↑g;  d : 0 ≤ ↑x
  rify [h] at a b ⊢; rify at h; rw [abs_le] at *; norm_num1 at b ⊢
  --> k : -e ≤ ↑x - 2 ^ 62 - 2 ^ 62 * v ∧ ↑x - 2 ^ 62 - 2 ^ 62 * v ≤ e
  --> a : ↑(fm g x) * 2 ^ 32 ≤ ↑g * ↑x ∧ ↑g * ↑x ≤ (↑(fm g x) + 1) * 2 ^ 32;  h : ↑x ≤ 2 * 2 ^ 62
  --> b : ↑(fm g (9223372036854775808 - x)) * 4294967296 ≤ ↑g * (9223372036854775808 - ↑x) ∧ ↑g * (9223372036854775808 - ↑x) ≤ (↑(fm g (9223372036854775808 - x)) + 1) * 4294967296
  --> ⊢ (long)
  split_ifs <;> refine ⟨?_, ?_, ?_⟩ <;> nlinarith only [a, b, c, d, h, k.1, k.2]
lemma step_ap {d e} {z x : ℕ → ℕ} {v : ℕ → ℝ} (l : d ≤ 34) (p : 0 ≤ e) (g : ∑ k ∈ range d, z k / 2 ≤ 2 ^ 32) (h : ∀ k ∈ range d, Ap (x k) (v k) e) :
    Ap (∑ k ∈ range d, term (z k) (x k) + 4611686018427387904 - (∑ k ∈ range d, z k / 2) * 1073741824) (∑ k ∈ range d, gv (z k) * v k) (e + 34) := by
  have a := sum_le_sum fun k m => (term_ap (z k) (h k m)).1
  --> a : ∑ i ∈ range d, term (z i) (x i) ≤ ∑ i ∈ range d, z i / 2 * 2 ^ 31
  have b := (abs_sum_le_sum_abs _ _).trans (sum_le_sum fun k m => (term_ap (z k) (h k m)).2)
  --> b : |∑ i ∈ range d, (↑(term (z i) (x i)) - ↑(z i / 2) * 2 ^ 30 - 2 ^ 62 * (gv (z i) * v i))| ≤ ∑ i ∈ range d, (↑(z i / 2) * (e / 2 ^ 32) + 1)
  simp only [sum_add_distrib, sum_sub_distrib, ← sum_mul, ← mul_sum, ← Nat.cast_sum, sum_const, card_range, nsmul_one] at a b
  --> a : ∑ i ∈ range d, term (z i) (x i) ≤ (∑ i ∈ range d, z i / 2) * 2 ^ 31
  --> b : |↑(∑ x_1 ∈ range d, term (z x_1) (x x_1)) - ↑(∑ x ∈ range d, z x / 2) * 2 ^ 30 - 2 ^ 62 * ∑ i ∈ range d, gv (z i) * v i| ≤ ↑(∑ x ∈ range d, z x / 2) * (e / 2 ^ 32) + ↑d
  generalize ∑ k ∈ range d, z k / 2 = G at *
  --> G : ℕ;  g : G ≤ 2 ^ 32;  a : ∑ i ∈ range d, term (z i) (x i) ≤ G * 2 ^ 31
  --> b : |… - ↑G * 2 ^ 30 - …| ≤ ↑G * (e / 2 ^ 32) + ↑d
  --> ⊢ Ap (… - G * 1073741824) (∑ k ∈ range d, gv (z k) * v k) (e + 34)
  refine ⟨by omega, ?_⟩
  --> ⊢ |↑… - 2 ^ 62 - 2 ^ 62 * ∑ k ∈ range d, gv (z k) * v k| ≤ e + 34
  rw [Nat.cast_sub (by omega), Nat.cast_add, Nat.cast_mul]; rify at l g; rw [abs_le] at *; constructor <;> norm_num1 <;> nlinarith
def TT (o h m : ℕ) : ℕ → ℕ → ℕ → ℕ
  | 0, _, r => if dig o r (ln o) = dig o r 0 then xin o h m (ci o r) else 4611686018427387904
  | i + 1, p, r => let u := par o (ln o - (i + 1)) p
    let z k := gz (og o i) (lst o (ln o - (i + 1) + 1) u) (lst o (ln o - (i + 1)) p) (lst o (i + 1) r) (lst o i (fc o (i + 1) r + k))
    ∑ k ∈ range (dg o (i + 1) r), term (z k) (TT o h m i u (fc o (i + 1) r + k)) + 4611686018427387904 - (∑ k ∈ range (dg o (i + 1) r), z k / 2) * 1073741824
def YY (o h m k) := osc o / 4611686018427387904 * ∑ r ∈ range (cnt o (ln o)), (((if ln o = 4 then TT o h m 4 (rev o k) r else if ln o = 5 then TT o h m 5 (rev o k) r else TT o h m 6 (rev o k) r : ℕ) : ℝ) - 4611686018427387904)
def Inp (o h m) := ∀ k < nc o, |xin o h m k - 4611686018427387904 - 4611686018427387904 * xi o h m k| ≤ 36
@[simp] lemma anc0 (o p) : anc o 0 p = p := by rw [anc]; /-> ⊢ (if 0 = 0 then p else par o (0 - 1) (anc o (0 - 1) p)) = p -/ rfl
lemma anc1 (o j p) : anc o (j + 1) p = par o j (anc o j p) := by rw [anc]; /-> ⊢ (if j + 1 = 0 then p else par o (j + 1 - 1) (anc o (j + 1 - 1) p)) = par o j (anc o j p) -/ rfl
lemma lst_lt (o j p) : lst o j p < 34 := by unfold lst; /-> ⊢ min (ls0 (st o j + p)) 33 < 34 -/ omega
def chn (o k : ℕ) (i : Fin (ln o)) : Fin 34 := ⟨dig o (cn o k) i, lst_lt ..⟩
def Ex (o) (v : ℕ → ℝ) : (Fin (ln o) → Fin 34) → ℝ := ∑ k ∈ range (nc o), Pi.single (chn o k) (v k)
variable (F : Facts) {o : ℕ} (O : o < no)
include F O
def f5 := F.2.2.2.1 o O
def f6 := F.2.2.2.2.1 o O
def f7 := F.2.2.2.2.2.1 o O
def f8 := F.2.2.2.2.2.2.1 o O
lemma anc_lt {p} (h : p < cnt o 0) (j) (l : j ≤ ln o + 1) : anc o j p < cnt o j := by
  induction j with
  --> l : 0 ≤ ln o + 1  ⊢ anc o 0 p < cnt o 0
  | zero => simpa
  --> g : j ≤ ln o + 1 → anc o j p < cnt o j;  l : j + 1 ≤ ln o + 1  ⊢ anc o (j + 1) p < cnt o (j + 1)
  | succ j g => rw [anc1]; /-> ⊢ par o j (anc o j p) < cnt o (j + 1) -/ exact (f6 F O j l _ (g (by omega))).1
lemma dinj {p q} (a : p < cnt o 0) (b : q < cnt o 0) (h : ∀ j ≤ ln o, dig o p j = dig o q j) (j) (l : j ≤ ln o + 1) : anc o j p = anc o j q := by
  have a := anc_lt F O a; have b := anc_lt F O b
  --> a : ∀ j ≤ ln o + 1, anc o j p < cnt o j;  b : ∀ j ≤ ln o + 1, anc o j q < cnt o j
  induction l using Nat.decreasingInduction with
  --> ⊢ anc o (ln o + 1) p = anc o (ln o + 1) q
  | self => have := a _ le_rfl; have := b _ le_rfl; have := f5 F O; /-> this✝¹ : anc o (ln o + 1) p < cnt o (ln o + 1);  this✝ : anc o (ln o + 1) q < cnt o (ln o + 1);  this : ox o < 8 ∧ 4 ≤ ln o ∧ ln o ≤ 6 ∧ cnt o (ln o + 1) = 1 -/ omega
  | of_succ j l g =>
    --> l : j < ln o + 1;  g : anc o (j + 1) p = anc o (j + 1) q
    have a := f6 F O j l _ (a j l.le); have b := f6 F O j l _ (b j l.le); have h := h j (by omega)
    --> a : par o j (anc o j p) < cnt o (j + 1) ∧ fc o (j + 1) (par o j (anc o j p)) ≤ anc o j p ∧ anc o j p < fc o (j + 1) (par o j (anc o j p)) + dg o (j + 1) (par o j (anc o j p))
    --> b : par o j (anc o j q) < cnt o (j + 1) ∧ fc o (j + 1) (par o j (anc o j q)) ≤ anc o j q ∧ anc o j q < fc o (j + 1) (par o j (anc o j q)) + dg o (j + 1) (par o j (anc o j q))
    --> h : dig o p j = dig o q j
    rw [anc1, anc1] at g; rw [g] at a; generalize par o j (anc o j q) = r at a b
    --> g : par o j (anc o j p) = par o j (anc o j q);  r : ℕ
    --> a : r < cnt o (j + 1) ∧ fc o (j + 1) r ≤ anc o j p ∧ anc o j p < fc o (j + 1) r + dg o (j + 1) r
    --> b : r < cnt o (j + 1) ∧ fc o (j + 1) r ≤ anc o j q ∧ anc o j q < fc o (j + 1) r + dg o (j + 1) r
    obtain ⟨x, c⟩ := Nat.exists_eq_add_of_le a.2.1; obtain ⟨y, d⟩ := Nat.exists_eq_add_of_le b.2.1
    --> x : ℕ;  c : anc o j p = fc o (j + 1) r + x;  y : ℕ;  d : anc o j q = fc o (j + 1) r + y
    have := ((f7 F O j l r a.1).2.1 x (by omega)).2.2 y (by omega)
    --> this : lst o j (fc o (j + 1) r + x) ≠ lst o j (fc o (j + 1) r + y) ∨ x = y
    rw [dig, dig, c, d] at h; /-> h : lst o j (fc o (j + 1) r + x) = lst o j (fc o (j + 1) r + y) -/ omega
lemma dcov (s : ℕ → Fin 34) (h : ∀ j < ln o, ad (og o j) (s j) (s (j + 1)) ≠ 0) (j) (l : j ≤ ln o + 1) :
    ∃ p < cnt o j, (j ≤ ln o → lst o j p = s j) ∧ ∀ R, anc o j R = p → ∀ i ≤ ln o, j ≤ i → dig o R i = s i := by
  have := f5 F O
  --> this : ox o < 8 ∧ 4 ≤ ln o ∧ ln o ≤ 6 ∧ cnt o (ln o + 1) = 1
  induction l using Nat.decreasingInduction with
  --> ⊢ ∃ p < cnt o (ln o + 1), (ln o + 1 ≤ ln o → lst o (ln o + 1) p = ↑(s (ln o + 1))) ∧ ∀ (R : ℕ), anc o (ln o + 1) R = p → ∀ i ≤ ln o, ln o + 1 ≤ i → dig o R i = ↑(s i)
  | self => exact ⟨0, by omega, by omega, by omega⟩
  | of_succ j l g =>
    --> l : j < ln o + 1
    --> g : ∃ p < cnt o (j + 1), (j + 1 ≤ ln o → lst o (j + 1) p = ↑(s (j + 1))) ∧ ∀ (R : ℕ), anc o (j + 1) R = p → ∀ i ≤ ln o, j + 1 ≤ i → dig o R i = ↑(s i)
    obtain ⟨r, a, b, c⟩ := g; obtain ⟨-, d, e⟩ := f7 F O j l r a
    --> r : ℕ;  a : r < cnt o (j + 1);  b : j + 1 ≤ ln o → lst o (j + 1) r = ↑(s (j + 1))
    --> c : ∀ (R : ℕ), anc o (j + 1) R = r → ∀ i ≤ ln o, j + 1 ≤ i → dig o R i = ↑(s i)
    --> d : ∀ k < dg o (j + 1) r, fc o (j + 1) r + k < cnt o j ∧ par o j (fc o (j + 1) r + k) = r ∧ ∀ l < dg o (j + 1) r, lst o j (fc o (j + 1) r + k) ≠ lst o j (fc o (j + 1) r + l) ∨ k = l
    --> e : ∀ v < 34, (if j = ln o then ∑ a ∈ range 34, ad (og o (j - 1)) a v else ad (og o j) v (lst o (j + 1) r)) = 0 ∨ (∑ k ∈ range (dg o (j + 1) r), if lst o j (fc o (j + 1) r + k) = v then 1 else 0) ≠ 0
    have e := (e _ (s j).2).resolve_left (by
      --> ⊢ ¬(if j = ln o then ∑ a ∈ range 34, ad (og o (j - 1)) a ↑(s j) else ad (og o j) (↑(s j)) (lst o (j + 1) r)) = 0
      split_ifs
      --> h✝ : j = ln o  ⊢ ¬∑ a ∈ range 34, ad (og o (j - 1)) a ↑(s j) = 0
      · have := h (j - 1) (by omega); rw [Nat.sub_add_cancel (by omega)] at this
        --> this : ad (og o (j - 1)) ↑(s (j - 1)) ↑(s j) ≠ 0
        exact fun z => this (sum_eq_zero_iff.1 z _ (by simp))
      --> h✝ : ¬j = ln o  ⊢ ¬ad (og o j) (↑(s j)) (lst o (j + 1) r) = 0
      rw [b (by omega)]; /-> ⊢ ¬ad (og o j) ↑(s j) ↑(s (j + 1)) = 0 -/ exact h j (by omega))
    --> e : (∑ k ∈ range (dg o (j + 1) r), if lst o j (fc o (j + 1) r + k) = ↑(s j) then 1 else 0) ≠ 0
    simp at e; obtain ⟨k, e, f⟩ := e; obtain ⟨d, g, -⟩ := d k e
    --> k : ℕ;  e : k < dg o (j + 1) r;  f : lst o j (fc o (j + 1) r + k) = ↑(s j)
    --> d : fc o (j + 1) r + k < cnt o j;  g : par o j (fc o (j + 1) r + k) = r
    refine ⟨_, d, fun _ => f, fun R u i v w => ?_⟩
    --> R : ℕ;  u : anc o j R = fc o (j + 1) r + k;  i : ℕ;  v : i ≤ ln o;  w : j ≤ i
    rcases w.eq_or_lt with rfl | w
    --> v : j ≤ ln o;  w : j ≤ j  ⊢ dig o R j = ↑(s j)
    · rwa [dig, u]
    --> w : j < i
    exact c R (by rwa [anc1, u]) i v w
lemma dmod {k i} (h : k < nc o) (l : i ≤ ln o) : dig o (cn o k) (i % ln o) = dig o (cn o k) i := by
  rcases l.eq_or_lt with rfl | w <;> simp [(f8 F O k h).2.1, Nat.mod_eq_of_lt, *]
lemma Ex_at (v) {k} (h : k < nc o) : Ex o v (chn o k) = v k := by
  rw [Ex, Finset.sum_apply, sum_eq_single_of_mem k (by simpa), Pi.single_eq_same]
  --> ⊢ ∀ b ∈ range (nc o), b ≠ k → Pi.single (chn o b) (v b) (chn o k) = 0
  refine fun l g n => Pi.single_eq_of_ne (fun e => n ?_) _
  --> l : ℕ;  g : l ∈ range (nc o);  n : l ≠ k;  e : chn o k = chn o l  ⊢ l = k
  rw [mem_range] at g; have := f5 F O; have a := f8 F O k h; have b := f8 F O l g
  --> g : l < nc o;  this : ox o < 8 ∧ 4 ≤ ln o ∧ ln o ≤ 6 ∧ cnt o (ln o + 1) = 1
  --> a : cn o k < cnt o 0 ∧ dig o (cn o k) (ln o) = dig o (cn o k) 0 ∧ ci o (cn o k) = k ∧ ∀ j < ln o + 1, dig o (rev o k) (ln o - j) = dig o (cn o k) j
  --> b : cn o l < cnt o 0 ∧ dig o (cn o l) (ln o) = dig o (cn o l) 0 ∧ ci o (cn o l) = l ∧ ∀ j < ln o + 1, dig o (rev o l) (ln o - j) = dig o (cn o l) j
  have := dinj F O a.1 b.1 (fun j m => by rw [← dmod F O h m, ← dmod F O g m]; exact congr(($e ⟨_, Nat.mod_lt j (by omega)⟩).1)) 0 (by omega)
  --> this : anc o 0 (cn o k) = anc o 0 (cn o l)
  simp at this; /-> this : cn o k = cn o l -/ rw [← b.2.2.1, ← this, a.2.2.1]
lemma Ex_dot (u v) : Ex o u ⬝ᵥ Ex o v = ∑ k ∈ range (nc o), u k * v k := by
  rw [Ex, sum_dotProduct]; /-> ⊢ ∑ i ∈ range (nc o), Pi.single (chn o i) (u i) ⬝ᵥ Ex o v = ∑ k ∈ range (nc o), u k * v k -/ exact sum_congr rfl fun k h => by simp [Ex_at F O v (mem_range.1 h)]
lemma ccov {s t} (h : Ch (ln o) (og o) s t ≠ 0) : ∃ k < nc o, chn o k = s := by
  have n : 0 < ln o := by have := f5 F O; /-> this : ox o < 8 ∧ 4 ≤ ln o ∧ ln o ≤ 6 ∧ cnt o (ln o + 1) = 1 -/ omega
  obtain ⟨p, a, -, b⟩ := dcov F O (fun j => s ⟨_, Nat.mod_lt j n⟩) (fun j l z => h <| prod_eq_zero (mem_univ ⟨j, l⟩) <| by
    --> j : ℕ;  l : j < ln o;  z : ad (og o j) ↑(s ⟨j % ln o, ⋯⟩) ↑(s ⟨(j + 1) % ln o, ⋯⟩) = 0
    --> ⊢ gr (og o ↑⟨j, l⟩) ↑(s ⟨j, l⟩) ↑(s (nx ⟨j, l⟩)) ↑(t ⟨j, l⟩) ↑(t (nx ⟨j, l⟩)) = 0
    simp [ad, Nat.mod_eq_of_lt l] at z; simp [gr, nx, z, gv]) 0 (by omega)
  --> p : ℕ;  a : p < cnt o 0
  --> b : ∀ (R : ℕ), anc o 0 R = p → ∀ i ≤ ln o, 0 ≤ i → dig o R i = ↑(s ⟨i % ln o, ⋯⟩)
  simp at b
  --> b : ∀ i ≤ ln o, dig o p i = ↑(s ⟨i % ln o, ⋯⟩)
  obtain ⟨c, d⟩ := (F.2.2.2.2.2.2.2.1 o O p a).neg_resolve_left (by simp [b])
  --> c : ci o p < nc o;  d : cn o (ci o p) = p
  exact ⟨_, c, by ext i; /-> i : Fin (ln o)  ⊢ ↑(chn o (ci o p) i) = ↑(s i) -/ simp [chn, d, b, Nat.mod_eq_of_lt i.2]⟩
lemma TT_ap {h m} (I : Inp o h m) {k} (K : k < nc o) (i) (l : i ≤ ln o) : ∀ r < cnt o i, Ap (TT o h m i (anc o (ln o - i) (rev o k)) r)
    (∑ a ∈ range (nc o), if anc o i (cn o a) = r then xi o h m a * ∏ j ∈ range i, gv (gk o j (cn o a) (cn o k)) else 0) (36 + i * 34) := by
  induction i with intro r R
  | zero =>
    --> l : 0 ≤ ln o;  r : ℕ;  R : r < cnt o 0
    --> ⊢ Ap (TT o h m 0 (anc o (ln o - 0) (rev o k)) r) (∑ a ∈ range (nc o), if anc o 0 (cn o a) = r then xi o h m a * ∏ j ∈ range 0, gv (gk o j (cn o a) (cn o k)) else 0) (36 + ↑0 * 34)
    have c := F.2.2.2.2.2.2.2.1 o O r R; have d (a h) := (f8 F O a h).2.imp_right And.left
    --> c : dig o r (ln o) ≠ dig o r 0 ∨ ci o r < nc o ∧ cn o (ci o r) = r
    --> d : ∀ a < nc o, dig o (cn o a) (ln o) = dig o (cn o a) 0 ∧ ci o (cn o a) = a
    rw [TT]; split_ifs with e
    --> e : dig o r (ln o) = dig o r 0  ⊢ Ap (xin o h m (ci o r)) … (36 + ↑0 * 34)
    · have c := c.neg_resolve_left e
      --> c : ci o r < nc o ∧ cn o (ci o r) = r
      rw [sum_eq_single_of_mem _ (mem_range.2 c.1) (by simp; /-> ⊢ ∀ b < nc o, ¬b = ci o r → cn o b = r → xi o h m b = 0 -/ grind)]
      --> ⊢ Ap (xin o h m (ci o r)) (if anc o 0 (cn o (ci o r)) = r then xi o h m (ci o r) * ∏ j ∈ range 0, gv (gk o j (cn o (ci o r)) (cn o k)) else 0) (36 + ↑0 * 34)
      exact ⟨min_le_right .., by norm_num [c.2, I _ c.1]⟩
    --> e : ¬dig o r (ln o) = dig o r 0  ⊢ Ap 4611686018427387904 … (36 + ↑0 * 34)
    rw [sum_eq_zero (by simp; grind)]; /-> ⊢ Ap 4611686018427387904 0 (36 + ↑0 * 34) -/ norm_num [Ap]
  | succ i g =>
    --> g : i ≤ ln o → ∀ r < cnt o i, Ap (TT o h m i (anc o (ln o - i) (rev o k)) r) (∑ a ∈ range (nc o), if anc o i (cn o a) = r then xi o h m a * ∏ j ∈ range i, gv (gk o j (cn o a) (cn o k)) else 0) (36 + ↑i * 34)
    --> l : i + 1 ≤ ln o;  r : ℕ;  R : r < cnt o (i + 1)
    --> ⊢ Ap (TT o h m (i + 1) (anc o (ln o - (i + 1)) (rev o k)) r) (∑ a ∈ range (nc o), if anc o (i + 1) (cn o a) = r then xi o h m a * ∏ j ∈ range (i + 1), gv (gk o j (cn o a) (cn o k)) else 0) (36 + ↑(i + 1) * 34)
    obtain ⟨a, b, -⟩ := f7 F O i (by omega) r R
    --> a : dg o (i + 1) r ≤ 34
    --> b : ∀ k < dg o (i + 1) r, fc o (i + 1) r + k < cnt o i ∧ par o i (fc o (i + 1) r + k) = r ∧ ∀ l < dg o (i + 1) r, lst o i (fc o (i + 1) r + k) ≠ lst o i (fc o (i + 1) r + l) ∨ k = l
    have d := (f8 F O k K).2.2.2; unfold dig at d
    --> d : ∀ j < ln o + 1, lst o (ln o - j) (anc o (ln o - j) (rev o k)) = lst o j (anc o j (cn o k))
    simp only [TT, ← anc1, show ln o - (i + 1) + 1 = ln o - i by omega, d i (by omega), d (i + 1) (by omega), Nat.cast_succ, add_one_mul, ← add_assoc]
    let z := gz (og o i) (dig o (cn o k) i) (dig o (cn o k) (i + 1)) (lst o (i + 1) r)
    convert! step_ap (e := 36 + i * 34) (z := fun k => z (lst o i (fc o (i + 1) r + k))) a (by positivity) ?_ fun k h => g (by omega) (fc o (i + 1) r + k) (b k (mem_range.1 h)).1 using 1
    --> ⊢ … = ∑ k_1 ∈ range (dg o (i + 1) r), gv (z (lst o i (fc o (i + 1) r + k_1))) * ∑ a ∈ range (nc o), if anc o i (cn o a) = fc o (i + 1) r + k_1 then xi o h m a * ∏ j ∈ range i, gv (gk o j (cn o a) (cn o k)) else 0
    · simp only [mul_sum]; rw [sum_comm]; refine sum_congr rfl fun c C => ?_
      --> c : ℕ;  C : c ∈ range (nc o)
      --> ⊢ (if anc o (i + 1) (cn o c) = r then xi o h m c * ∏ j ∈ range (i + 1), gv (gk o j (cn o c) (cn o k)) else 0) = ∑ x ∈ range (dg o (i + 1) r), gv (z (lst o i (fc o (i + 1) r + x))) * if anc o i (cn o c) = fc o (i + 1) r + x then xi o h m c * ∏ j ∈ range i, gv (gk o j (cn o c) (cn o k)) else 0
      have e := f6 F O i (by omega) _ (anc_lt F O (f8 F O c (mem_range.1 C)).1 i (by omega))
      --> e : par o i (anc o i (cn o c)) < cnt o (i + 1) ∧ fc o (i + 1) (par o i (anc o i (cn o c))) ≤ anc o i (cn o c) ∧ anc o i (cn o c) < fc o (i + 1) (par o i (anc o i (cn o c))) + dg o (i + 1) (par o i (anc o i (cn o c)))
      rw [← anc1] at e; split_ifs with f
      --> e : anc o (i + 1) (cn o c) < cnt o (i + 1) ∧ fc o (i + 1) (anc o (i + 1) (cn o c)) ≤ anc o i (cn o c) ∧ anc o i (cn o c) < fc o (i + 1) (anc o (i + 1) (cn o c)) + dg o (i + 1) (anc o (i + 1) (cn o c))
      --> f : anc o (i + 1) (cn o c) = r
      --> ⊢ xi o h m c * ∏ j ∈ range (i + 1), gv (gk o j (cn o c) (cn o k)) = ∑ x ∈ range (dg o (i + 1) r), gv (z (lst o i (fc o (i + 1) r + x))) * if anc o i (cn o c) = fc o (i + 1) r + x then xi o h m c * ∏ j ∈ range i, gv (gk o j (cn o c) (cn o k)) else 0
      · rw [f] at e; obtain ⟨x, X⟩ := Nat.exists_eq_add_of_le e.2.1
        --> e : r < cnt o (i + 1) ∧ fc o (i + 1) r ≤ anc o i (cn o c) ∧ anc o i (cn o c) < fc o (i + 1) r + dg o (i + 1) r
        --> x : ℕ;  X : anc o i (cn o c) = fc o (i + 1) r + x
        simp [X, show x < dg o (i + 1) r by omega, prod_range_succ, gk, dig, f, z]; ring
      --> e : anc o (i + 1) (cn o c) < cnt o (i + 1) ∧ fc o (i + 1) (anc o (i + 1) (cn o c)) ≤ anc o i (cn o c) ∧ anc o i (cn o c) < fc o (i + 1) (anc o (i + 1) (cn o c)) + dg o (i + 1) (anc o (i + 1) (cn o c))
      --> f : ¬anc o (i + 1) (cn o c) = r
      --> ⊢ 0 = ∑ x ∈ range (dg o (i + 1) r), gv (z (lst o i (fc o (i + 1) r + x))) * if anc o i (cn o c) = fc o (i + 1) r + x then xi o h m c * ∏ j ∈ range i, gv (gk o j (cn o c) (cn o k)) else 0
      exact (sum_eq_zero fun x X => by rw [if_neg fun e => f (by rw [anc1, e, (b x (mem_range.1 X)).2.1]), mul_zero]).symm
    --> ⊢ ∑ k ∈ range (dg o (i + 1) r), z (lst o i (fc o (i + 1) r + k)) / 2 ≤ 2 ^ 32
    obtain ⟨j, J, e⟩ := fge (ot o) (ox o) (oy o) i
    --> j : ℕ;  J : j < 5;  e : fg (ot o) (ox o) (oy o) i = 5 * ox o + j
    refine le_trans ?_ (F.2.2.1 (og o i) (by have := f5 F O; unfold og; omega) (dig o (cn o k) i) (lst_lt ..) (dig o (cn o k) (i + 1)) (lst_lt ..) _ (lst_lt o (i + 1) r))
    --> ⊢ … ≤ ∑ a ∈ range 34, gz (og o i) (dig o (cn o k) i) (dig o (cn o k) (i + 1)) (lst o (i + 1) r) a / 2
    exact (sum_image (f := (z · / 2)) (g := fun k => lst o i (fc o (i + 1) r + k)) (fun x X y Y => ((b x (mem_range.1 X)).2.2 y (mem_range.1 Y)).neg_resolve_left)).ge.trans (sum_le_sum_of_subset (by simp [image_subset_iff, lst_lt]))
lemma Ch_at {a k} (A : a < nc o) (K : k < nc o) : Ch (ln o) (og o) (chn o k) (chn o a) = osc o * xi o 1 a k := by
  refine ((Csym F _ _ (f5 F O).1).apply (chn o a) (chn o k)).trans ?_
  --> ⊢ Ch (fl (ot o) (oy o)) (fg (ot o) (ox o) (oy o)) (chn o a) (chn o k) = osc o * xi o 1 a k
  simp [xi, osc, ← prod_mul_distrib, prod_range]
  --> ⊢ … = ∏ x, gs (og o ↑x) * gv (gk o (↑x) (cn o a) (cn o k))
  exact prod_congr rfl fun i _ => congr(gr (og o i) (chn o a i) $(dmod F O A i.2) (chn o k i) $(dmod F O K i.2))
lemma Ex_eq {x v} (h : ∀ k < nc o, (Ch (ln o) (og o) *ᵥ x) (chn o k) = v k) : Ch (ln o) (og o) *ᵥ x = Ex o v := by
  ext s; by_cases e : ∃ k < nc o, chn o k = s
  --> s : Fin (ln o) → Fin 34;  e : ∃ k < nc o, chn o k = s  ⊢ (Ch (ln o) (og o) *ᵥ x) s = Ex o v s
  · obtain ⟨k, K, rfl⟩ := e; /-> k : ℕ;  K : k < nc o  ⊢ (Ch (ln o) (og o) *ᵥ x) (chn o k) = Ex o v (chn o k) -/ rw [h k K, Ex_at F O v K]
  --> s : Fin (ln o) → Fin 34;  e : ¬∃ k < nc o, chn o k = s  ⊢ (Ch (ln o) (og o) *ᵥ x) s = Ex o v s
  rw [Ex, Finset.sum_apply, sum_eq_zero (by grind)]
  --> ⊢ (Ch (ln o) (og o) *ᵥ x) s = 0
  exact sum_eq_zero fun t _ => mul_eq_zero_of_left (by_contra fun h => e (ccov F O h)) _
variable (D : Dg (Ch (ln o) (og o)))
lemma Ex_norm (v) : ‖D.U (Ex o v)‖ = √(∑ k ∈ range (nc o), v k * v k) := by rw [norm_eq_sqrt_real_inner, D.ip, Ex_dot F O]
omit F O in
lemma Ex_lin (u v : ℕ → ℝ) (a : ℝ) : Ex o (fun k => u k - v k) = Ex o u - Ex o v ∧ Ex o (fun k => a * u k) = a • Ex o u := by
  simp [Ex, Pi.single_sub, smul_sum, ← Pi.single_smul]
lemma engine {h m} (I : Inp o h m) : ‖D.U (Ch _ (og o) *ᵥ Ex o (xi o h m)) - D.U (Ex o (YY o h m))‖ ≤ er o := by
  rw [norm_sub_rev, Ex_eq F O fun _ _ => rfl, ← map_sub, ← (Ex_lin _ _ 0).1, Ex_norm F O, er, ← Real.sqrt_sq (x := |_| * _) (by positivity), ← Real.sqrt_mul (by simp), ← nsmul_eq_mul]
  --> ⊢ √(∑ k ∈ range (nc o), (YY o h m k - … (chn o k)) * (YY o h m k - (Ch (ln o) (og o) *ᵥ Ex o (xi o h m)) (chn o k))) ≤ √(nc o • (|osc o / 4611686018427387904| * ↑(cnt o (ln o) * 240)) ^ 2)
  refine Real.sqrt_le_sqrt ((sum_le_card_nsmul _ _ _ fun k K => ?_).trans_eq (congrArg (· • _) (card_range _)))
  --> k : ℕ;  K : k ∈ range (nc o)
  --> ⊢ (YY o h m k - (Ch (ln o) (og o) *ᵥ Ex o (xi o h m)) (chn o k)) * (YY o h m k - (Ch (ln o) (og o) *ᵥ Ex o (xi o h m)) (chn o k)) ≤ (|osc o / 4611686018427387904| * ↑(cnt o (ln o) * 240)) ^ 2
  rw [mem_range] at K; rw [← sq, ← sq_abs]; gcongr
  --> K : k < nc o  ⊢ |YY o h m k - …| ≤ |osc o / 4611686018427387904| * ↑(cnt o (ln o) * 240)
  have n := f5 F O
  --> n : ox o < 8 ∧ 4 ≤ ln o ∧ ln o ≤ 6 ∧ cnt o (ln o + 1) = 1
  have a := (abs_sum_le_sum_abs _ _).trans (sum_le_sum fun r R => (TT_ap F O I K _ le_rfl r (mem_range.1 R)).2.trans (show _ ≤ 240 by norm_cast; /-> ⊢ 36 + ln o * 34 ≤ 240 -/ omega))
  --> a : |∑ i ∈ range (cnt o (ln o)), (↑(TT o h m (ln o) (anc o (ln o - ln o) (rev o k)) i) - 2 ^ 62 - 2 ^ 62 * ∑ a ∈ range (nc o), if anc o (ln o) (cn o a) = i then xi o h m a * ∏ j ∈ range (ln o), gv (gk o j (cn o a) (cn o k)) else 0)| ≤ ∑ i ∈ range (cnt o (ln o)), 240
  rw [sum_const, card_range, nsmul_eq_mul, sum_sub_distrib, ← mul_sum, sum_comm] at a
  --> a : |∑ x ∈ range (cnt o (ln o)), (↑(TT o h m (ln o) (anc o (ln o - ln o) (rev o k)) x) - 2 ^ 62) - 2 ^ 62 * ∑ y ∈ range (nc o), ∑ x ∈ range (cnt o (ln o)), if anc o (ln o) (cn o y) = x then xi o h m y * ∏ j ∈ range (ln o), gv (gk o j (cn o y) (cn o k)) else 0| ≤ ↑(cnt o (ln o)) * 240
  push_cast; grw [← a, ← abs_mul, mul_sub, YY]; apply le_of_eq; congr 2
  --> ⊢ osc o / 4611686018427387904 * ∑ r ∈ range (cnt o (ln o)), (↑(if ln o = 4 then TT o h m 4 (rev o k) r else if ln o = 5 then TT o h m 5 (rev o k) r else TT o h m 6 (rev o k) r) - 4611686018427387904) = osc o / 4611686018427387904 * ∑ x ∈ range (cnt o (ln o)), (↑(TT o h m (ln o) (anc o (ln o - ln o) (rev o k)) x) - 2 ^ 62)
  · congr! 4; swap; norm_num; /-> a✝ : x✝ ∈ range (cnt o (ln o))  ⊢ (if ln o = 4 then TT o h m 4 (rev o k) x✝ else if ln o = 5 then TT o h m 5 (rev o k) x✝ else TT o h m 6 (rev o k) x✝) = TT o h m (ln o) (anc o (ln o - ln o) (rev o k)) x✝ -/ obtain e | e | e := (by omega : ln o = 4 ∨ ln o = 5 ∨ ln o = 6) <;> simp [e]
  --> ⊢ … = osc o / 4611686018427387904 * (2 ^ 62 * ∑ y ∈ range (nc o), ∑ x ∈ range (cnt o (ln o)), if anc o (ln o) (cn o y) = x then xi o h m y * ∏ j ∈ range (ln o), gv (gk o j (cn o y) (cn o k)) else 0)
  simp only [mulVec, Ex, dotProduct_sum, dotProduct_single, sum_ite_eq, mul_sum]
  --> ⊢ ∑ x ∈ range (nc o), Ch (ln o) (og o) (chn o k) (chn o x) * xi o h m x = ∑ i ∈ range (nc o), osc o / 4611686018427387904 * (2 ^ 62 * if anc o (ln o) (cn o i) ∈ range (cnt o (ln o)) then xi o h m i * ∏ j ∈ range (ln o), gv (gk o j (cn o i) (cn o k)) else 0)
  refine sum_congr rfl fun a A => ?_
  --> a : ℕ;  A : a ∈ range (nc o)
  --> ⊢ Ch (ln o) (og o) (chn o k) (chn o a) * xi o h m a = osc o / 4611686018427387904 * (2 ^ 62 * if anc o (ln o) (cn o a) ∈ range (cnt o (ln o)) then xi o h m a * ∏ j ∈ range (ln o), gv (gk o j (cn o a) (cn o k)) else 0)
  rw [mem_range] at A; simp [Ch_at F O A K, anc_lt F O (f8 F O a A).1, xi.eq_1 o 1]; /-> A : a < nc o  ⊢ (osc o * ∏ i ∈ range (ln o), gv (gk o i (cn o a) (cn o k))) * xi o h m a = osc o / 4611686018427387904 * (2 ^ 62 * (xi o h m a * ∏ i ∈ range (ln o), gv (gk o i (cn o a) (cn o k)))) -/ ring
lemma trace4 (I : ∀ m < nc o, Inp o 1 m) : ∑ k, D.μ k ^ 4 ≤ ∑ m ∈ range (nc o), run o 1 m ^ 2 := by
  let M := Ch (ln o) (og o)
  have : ∑ m ∈ range (nc o), run o 1 m ^ 2 = ∑ s, Ex o (run o 1 · ^ 2) s := by simp only [Ex, Finset.sum_apply]; rw [sum_comm]; /-> ⊢ ∑ m ∈ range (nc o), run o 1 m ^ 2 = ∑ y ∈ range (nc o), ∑ x, Pi.single (chn o y) (run o 1 y ^ 2) x -/ simp
  rw [this, ← D.tr]; refine sum_le_sum fun s _ => ?_
  --> s : Fin (ln o) → Fin 34;  x✝ : s ∈ univ
  --> ⊢ (Ch (ln o) (og o) ^ 4).diag s ≤ Ex o (fun x => run o 1 x ^ 2) s
  trans ‖D.U (M *ᵥ (M *ᵥ Pi.single s 1))‖ ^ 2
  --> ⊢ (Ch (ln o) (og o) ^ 4).diag s ≤ ‖D.U (M *ᵥ M *ᵥ Pi.single s 1)‖ ^ 2
  · trans Pi.single s 1 ⬝ᵥ (M ^ 4 *ᵥ Pi.single s 1); /-> ⊢ (Ch (ln o) (og o) ^ 4).diag s ≤ Pi.single s 1 ⬝ᵥ M ^ 4 *ᵥ Pi.single s 1 -/ simp [M]
    --> ⊢ Pi.single s 1 ⬝ᵥ M ^ 4 *ᵥ Pi.single s 1 ≤ ‖D.U (M *ᵥ M *ᵥ Pi.single s 1)‖ ^ 2
    rw [← real_inner_self_eq_norm_sq]; simp only [← D.ip, ipe, pow_succ, pow_zero, one_mul, ← mulVec_mulVec, M, D.ev]; /-> ⊢ ∑ x, (D.U (Pi.single s 1)).ofLp x * (D.μ x * (D.μ x * (D.μ x * (D.μ x * (D.U (Pi.single s 1)).ofLp x)))) ≤ ∑ x, D.μ x * (D.μ x * (D.U (Pi.single s 1)).ofLp x) * (D.μ x * (D.μ x * (D.U (Pi.single s 1)).ofLp x)) -/ exact sum_le_sum fun _ _ => by linarith
  --> ⊢ ‖D.U (M *ᵥ M *ᵥ Pi.single s 1)‖ ^ 2 ≤ Ex o (fun x => run o 1 x ^ 2) s
  by_cases e : ∃ k < nc o, chn o k = s
  --> e : ∃ k < nc o, chn o k = s
  · obtain ⟨m, A, rfl⟩ := e
    --> m : ℕ;  A : m < nc o;  x✝ : chn o m ∈ univ
    --> ⊢ ‖D.U (M *ᵥ M *ᵥ Pi.single (chn o m) 1)‖ ^ 2 ≤ Ex o (fun x => run o 1 x ^ 2) (chn o m)
    rw [Ex_at F O _ A, Ex_eq F O (x := Pi.single _ 1) (v := (osc o * xi o 1 m ·)) fun k K => by simp [Ch_at F O A K], (Ex_lin _ 0 _).2, mulVec_smul, map_smul, norm_smul, mul_comm]
    --> ⊢ (‖D.U (M *ᵥ Ex o (xi o 1 m))‖ * ‖osc o‖) ^ 2 ≤ run o 1 m ^ 2
    gcongr; grw [norm_le_insert' _ (D.U (Ex o (YY o 1 m))), engine F O D (I m A), Ex_norm F O]; /-> ⊢ (√(∑ k ∈ range (nc o), YY o 1 m k * YY o 1 m k) + er o) * ‖osc o‖ ≤ run o 1 m -/ rfl
  --> e : ¬∃ k < nc o, chn o k = s
  have : M *ᵥ Pi.single s 1 = 0 := by
    ext t; rw [mulVec_single_one]; /-> t : Fin (ln o) → Fin 34  ⊢ M.col s t = 0 t -/ exact ((Csym F _ _ (f5 F O).1).apply s t).trans (by_contra fun h => e (ccov F O h))
  rw [this, Ex, Finset.sum_apply, sum_eq_zero (by clear * - e; grind)]; /-> ⊢ ‖D.U (M *ᵥ 0)‖ ^ 2 ≤ 0 -/ simp
lemma trial {s} (S : s < 2) : ∃ V R : ℕ → Eu _, (∀ i k, R i k = (sn s * D.μ k - g1 o s i i) * V i k) ∧ ∀ j < nv o s, ‖R j‖ ≤ rr o s j ∧ |g1 o s j j| ≤ 2 ∧
    ∀ i < nv o s, inner ℝ (V i) (V j) = gg o s i j ∧ |inner ℝ (V i) (R j + g1 o s j j • V j) - g1 o s i j| ≤ eps := by
  have ⟨_, _, _, _, _, _, _, _, f, g, _⟩ := F
  --> left✝⁷ : ∀ x < 8, ∀ a < 34, ∀ b < 34, ∀ c < 34, ∀ d < 34, (gr (5 * x) a b c d = if a < nq x ∧ b < nq x ∧ c < nq x ∧ d < nq x then ∏ i ∈ range (ll x), lw x i ((i + 1) % ll x) (cd x a) (cd x b) (cd x c) (cd x d) else 0) ∧ gr (5 * x + 3) a b c d = gr (5 * x + 2) b a d c ∧ gr (5 * x + 4) a b c d = gr (5 * x + 1) b a d c ∧ (∀ i < 5, gr (5 * x + i) a b c d = gr (5 * x + i) c d a b) ∧ gr (5 * x) a b c d = gr (5 * x) a c b d
  --> left✝⁶ : ∀ x < 8, nq x ≤ 34 ∧ (∀ a < nq x, cd x a < 4 ^ ll x ∧ ∀ b < nq x, cd x a ≠ cd x b ∨ a = b) ∧ (∀ z < 4 ^ ll x, (∑ a ∈ range (nq x), if cd x a = z then 1 else 0) ≠ 0 ∨ ∏ i ∈ range (ll x), lad x i (d4 z i) (d4 z ((i + 1) % ll x)) = 0) ∧ ∀ i < ll x, ∀ a < 4, ∀ b < 4, ∀ c < 4, ∀ d < 4, ∀ e < 4, ∀ f < 4, ∀ g < 4, ∀ h < 4, lad x i a e ≠ 0 ∨ lg (x / 3) (Numerics.lp x i) a b c d e f g h = 0
  --> left✝⁵ : ∀ g < 40, ∀ c < 34, ∀ d < 34, ∀ b < 34, ∑ a ∈ range 34, gz g c d b a / 2 ≤ 4294967296
  --> left✝⁴ : ∀ o < no, ox o < 8 ∧ 4 ≤ ln o ∧ ln o ≤ 6 ∧ cnt o (ln o + 1) = 1
  --> left✝³ : ∀ o < no, ∀ j < ln o + 1, ∀ p < cnt o j, par o j p < cnt o (j + 1) ∧ fc o (j + 1) (par o j p) ≤ p ∧ p < fc o (j + 1) (par o j p) + dg o (j + 1) (par o j p)
  --> left✝¹ : ∀ o < no, ∀ k < nc o, cn o k < cnt o 0 ∧ dig o (cn o k) (ln o) = dig o (cn o k) 0 ∧ ci o (cn o k) = k ∧ ∀ j < ln o + 1, dig o (rev o k) (ln o - j) = dig o (cn o k) j
  --> left✝ : ∀ o < no, ∀ p < cnt o 0, dig o p (ln o) ≠ dig o p 0 ∨ ci o p < nc o ∧ cn o (ci o p) = p
  --> f : ∀ i < 80, ∀ s < 2, ∀ o < no, nv o s ≤ 80 ∧ (nv o s ≤ i ∨ xs o (2 * i + s) ≠ 0 ∧ (∀ k < nc o, |↑(xin o 0 (2 * i + s) k) - 4611686018427387904 - 4611686018427387904 * xi o 0 (2 * i + s) k| ≤ 36) ∧ run o 0 (2 * i + s) = 0)
  --> g : ∀ s < 2, ∀ o < no, ∀ i < nv o s, gg o s i i ≤ 1.01 ∧ |g1 o s i i| ≤ 2
  let V i := D.U (Ex o (vv o (2 * i + s)))
  have G {i j} (I : i < nv o s) (J : j < nv o s) : inner ℝ (V i) (V j) = gg o s i j := by
    rw [D.ip, Ex_dot F O]; /-> ⊢ ∑ k ∈ range (nc o), vv o (2 * i + s) k * vv o (2 * j + s) k = gg o s i j -/ rcases le_total i j with h | h <;> simp [gg, g0, h, I, J, vv, mul_comm]
  refine ⟨V, fun i => sn s • D.U (Ch _ (og o) *ᵥ Ex o (vv o (2 * i + s))) - g1 o s i i • V i, fun i k => by simp [D.ev, V]; ring, fun j J => ?_⟩
  --> j : ℕ;  J : j < nv o s
  --> ⊢ ‖(fun i => sn s • D.U (Ch (ln o) (og o) *ᵥ Ex o (vv o (2 * i + s))) - g1 o s i i • V i) j‖ ≤ rr o s j ∧ |g1 o s j j| ≤ 2 ∧ ∀ i < nv o s, inner ℝ (V i) (V j) = gg o s i j ∧ |inner ℝ (V i) ((fun i => sn s • D.U (Ch (ln o) (og o) *ᵥ Ex o (vv o (2 * i + s))) - g1 o s i i • V i) j + g1 o s j j • V j) - g1 o s i j| ≤ eps
  obtain ⟨a, b, c⟩ := (f j (J.trans_le (f 0 (by omega) s S o O).1) s S o O).2.resolve_left J.not_ge
  --> a : xs o (2 * j + s) ≠ 0
  --> b : ∀ k < nc o, |↑(xin o 0 (2 * j + s) k) - 4611686018427387904 - 4611686018427387904 * xi o 0 (2 * j + s) k| ≤ 36
  --> c : run o 0 (2 * j + s) = 0
  dsimp only [V]; generalize e : 2 * j + s = m at a b c
  --> m : ℕ;  e : 2 * j + s = m;  a : xs o m ≠ 0
  --> b : ∀ k < nc o, |↑(xin o 0 m k) - 4611686018427387904 - 4611686018427387904 * xi o 0 m k| ≤ 36
  --> c : run o 0 m = 0
  --> ⊢ ‖sn s • D.U (Ch (ln o) (og o) *ᵥ Ex o (vv o m)) - g1 o s j j • D.U (Ex o (vv o m))‖ ≤ rr o s j ∧ |g1 o s j j| ≤ 2 ∧ ∀ i < nv o s, inner ℝ (D.U (Ex o (vv o (2 * i + s)))) (D.U (Ex o (vv o m))) = gg o s i j ∧ |inner ℝ (D.U (Ex o (vv o (2 * i + s)))) (sn s • D.U (Ch (ln o) (og o) *ᵥ Ex o (vv o m)) - g1 o s j j • D.U (Ex o (vv o m)) + g1 o s j j • D.U (Ex o (vv o m))) - g1 o s i j| ≤ eps
  let U := sn (m % 2) * xs o m
  have c : √(∑ k ∈ range (nc o), (U * YY o 0 m k - g1 o (m % 2) (m / 2) (m / 2) * vv o m k) ^ 2) + |U| * er o ≤ rr o (m % 2) (m / 2) ∧ ∀ i < nv o (m % 2),
    |U * ∑ k ∈ range (nc o), vv o (2 * i + m % 2) k * YY o 0 m k - g1 o (m % 2) i (m / 2)| + 1.01 * (|U| * er o) ≤ eps := by_contra fun h => one_ne_zero ((if_neg h).symm.trans c)
  have m1 : m % 2 = s := by omega
  simp only [m1, show m / 2 = j by omega, sq, ← Ex_norm F O D, (Ex_lin _ _ 0).1, (Ex_lin _ 0 _).2, map_sub, map_smul] at c
  --> c : ‖U • D.U (Ex o (YY o 0 m)) - g1 o s j j • D.U (Ex o (vv o m))‖ + |U| * er o ≤ rr o s j ∧ ∀ i < nv o s, |U * ∑ x ∈ range (nc o), vv o (2 * i + s) x * YY o 0 m x - g1 o s i j| + 1.01 * (|U| * er o) ≤ eps
  obtain ⟨w, W, d⟩ : ∃ w, ‖w‖ ≤ |U| * er o ∧ sn s • D.U (Ch _ (og o) *ᵥ Ex o (vv o m)) = U • D.U (Ex o (YY o 0 m)) + w := by
    refine ⟨_, (norm_smul U _).trans_le (mul_le_mul_of_nonneg_left (engine F O D b) (abs_nonneg U)), ?_⟩
    --> ⊢ … = U • D.U (Ex o (YY o 0 m)) + U • (D.U (Ch (ln o) (og o) *ᵥ Ex o (xi o 0 m)) - D.U (Ex o (YY o 0 m)))
    rw [show vv o m = (xs o m * xi o 0 m ·) by ext; simp [xi]; field_simp, (Ex_lin _ 0 _).2]; simp [mulVec_smul, U, m1]; /-> ⊢ sn s • xs o m • … = (sn s * xs o m) • D.U (Ex o (YY o 0 m)) + (sn s * xs o m) • (D.U (Ch (ln o) (og o) *ᵥ Ex o (xi o 0 m)) - D.U (Ex o (YY o 0 m))) -/ module
  --> w : Eu (Fin (ln o) → Fin 34);  W : ‖w‖ ≤ |U| * er o
  --> d : sn s • D.U (Ch (ln o) (og o) *ᵥ Ex o (vv o m)) = U • D.U (Ex o (YY o 0 m)) + w
  rw [d]; refine ⟨by grw [add_sub_right_comm, norm_add_le, W, c.1], (g s S o O j J).2, fun i I => ⟨e ▸ G I J, ?_⟩⟩
  --> i : ℕ;  I : i < nv o s
  --> ⊢ |inner ℝ (D.U (Ex o (vv o (2 * i + s)))) (U • D.U (Ex o (YY o 0 m)) + w - g1 o s j j • D.U (Ex o (vv o m)) + g1 o s j j • D.U (Ex o (vv o m))) - g1 o s i j| ≤ eps
  have n : ‖V i‖ ≤ 1.01 := by have := (g s S o O i I).1; rw [← G I I, real_inner_self_eq_norm_sq] at this; /-> this : ‖V i‖ ^ 2 ≤ 1.01 -/ nlinarith only [this]
  grw [sub_add_cancel, inner_add_right, add_sub_right_comm, abs_add_le, abs_real_inner_le_norm (V i), W, n, inner_smul_right, D.ip, Ex_dot F O, c.2 i I]
  --> ⊢ 0 ≤ |U| * er o
  exact (norm_nonneg _).trans W

end H
end
end

section -- H.Rules

open Finset hiding val
open Numerics
noncomputable section
namespace H
lemma tl_le {A C X L R : ℝ} (e) (c : 0 ≤ C) (l : 0 ≤ L) (r : 0 ≤ R) {a b : ℝ} (p : 0 ≤ a) (q : 0 ≤ b) (s : a + b = 1) (x : a * L + b * R = X) :
    a * tl A e C L + b * tl A e C R ≤ A * X ^ e := by
  unfold tl; split_ifs
  --> h✝ : 0 ≤ A
  --> ⊢ a * (A * (C ^ e + ↑e * C ^ (e - 1) * (L - C))) + b * (A * (C ^ e + ↑e * C ^ (e - 1) * (R - C))) ≤ A * X ^ e
  · have := pow_add_mul_le_add_pow (b := X - C) c (by nlinarith) e
    --> this : C ^ e + ↑e * C ^ (e - 1) * (X - C) ≤ (C + (X - C)) ^ e
    rw [add_sub_cancel] at this; grw [← this]; apply le_of_eq; rw [← x, eq_sub_of_add_eq s]; /-> this : C ^ e + ↑e * C ^ (e - 1) * (X - C) ≤ X ^ e  ⊢ (1 - b) * … + … = A * (C ^ e + ↑e * C ^ (e - 1) * ((1 - b) * L + b * R - C)) -/ ring
  --> h✝ : ¬0 ≤ A  ⊢ a * (A * L ^ e) + b * (A * R ^ e) ≤ A * X ^ e
  have := (convexOn_pow e).2 l r p q s; simp [x] at this; /-> this : X ^ e ≤ a * L ^ e + b * R ^ e -/ nlinarith
def QQ (n o : ℕ) (X : ℝ) := ∑ j ∈ range (qn n), ∑ k ∈ range (pn (qr n j)), qc n j k * X ^ (pe (qr n j) k - o)
lemma pos_le {n s o M d L R X} (h : pos n s o M d L R = 1) (z : 0 ≤ L) (l : L ≤ X) (r : X ≤ R) : M ≤ QQ n o (sn s * X) := by
  induction d generalizing L R with rw [pos] at h
  --> h : (if 0 = 0 then 0 else if R < L ∨ M ≤ low n s o ((L + R) / 2) L ∧ M ≤ low n s o ((L + R) / 2) R then 1 else if pos n s o M (0 - 1) ((L + R) / 2) R = 1 then pos n s o M (0 - 1) L ((L + R) / 2) else 0) = 1
  | zero => simp at h
  | succ d g =>
    --> g : ∀ {L R : ℝ}, pos n s o M d L R = 1 → 0 ≤ L → L ≤ X → X ≤ R → M ≤ QQ n o (sn s * X)
    --> h : (if d + 1 = 0 then 0 else if R < L ∨ M ≤ low n s o ((L + R) / 2) L ∧ M ≤ low n s o ((L + R) / 2) R then 1 else if pos n s o M (d + 1 - 1) ((L + R) / 2) R = 1 then pos n s o M (d + 1 - 1) L ((L + R) / 2) else 0) = 1
    rw [if_neg d.succ_ne_zero] at h; split_ifs at h with u v
    --> u : R < L ∨ M ≤ low n s o ((L + R) / 2) L ∧ M ≤ low n s o ((L + R) / 2) R;  h : 1 = 1
    · obtain ⟨u, v⟩ := u.resolve_left (by linarith)
      --> u : M ≤ low n s o ((L + R) / 2) L;  v : M ≤ low n s o ((L + R) / 2) R
      obtain ⟨a, b, p, q, e, x⟩ := Icc_subset_segment ⟨l, r⟩
      --> a b : ℝ;  p : 0 ≤ a;  q : 0 ≤ b;  e : a + b = 1;  x : a • L + b • R = X
      trans a * low n s o ((L + R) / 2) L + b * low n s o ((L + R) / 2) R
      --> ⊢ M ≤ a * low n s o ((L + R) / 2) L + b * low n s o ((L + R) / 2) R
      · grw [← u, ← v, ← add_mul, e, one_mul]
      --> ⊢ a * low n s o ((L + R) / 2) L + b * low n s o ((L + R) / 2) R ≤ QQ n o (sn s * X)
      simp only [low, QQ, mul_sum, ← sum_add_distrib, mul_pow, ← mul_assoc]
      --> ⊢ ∑ x ∈ range (qn n), ∑ x_1 ∈ range (pn (qr n x)), (a * tl (qc n x x_1 * sn s ^ (pe (qr n x) x_1 - o)) (pe (qr n x) x_1 - o) ((L + R) / 2) L + b * tl (qc n x x_1 * sn s ^ (pe (qr n x) x_1 - o)) (pe (qr n x) x_1 - o) ((L + R) / 2) R) ≤ ∑ x ∈ range (qn n), ∑ x_1 ∈ range (pn (qr n x)), qc n x x_1 * sn s ^ (pe (qr n x) x_1 - o) * X ^ (pe (qr n x) x_1 - o)
      exact sum_le_sum fun _ _ => sum_le_sum fun _ _ => tl_le _ (by linarith) z (by linarith) p q e x
    --> u : ¬(R < L ∨ M ≤ low n s o ((L + R) / 2) L ∧ M ≤ low n s o ((L + R) / 2) R)
    --> v : pos n s o M (d + 1 - 1) ((L + R) / 2) R = 1;  h : pos n s o M (d + 1 - 1) L ((L + R) / 2) = 1
    exact (le_total _ _).elim (g h z l) (g v (by linarith) · r)
lemma qp_le {A B C L R X} (h : qp A B C L R = 1) (l : L ≤ X) (r : X ≤ R) : 0 ≤ A + B * X + C * X ^ 2 := by
  obtain ⟨a, b, c⟩ := one_ne_zero.ite_eq_left_iff.1 h
  --> a : 0 ≤ A + B * L + C * L ^ 2;  b : 0 ≤ A + B * R + C * R ^ 2
  --> c : C ≤ 0 ∨ 0 ≤ B + 2 * C * L ∨ B + 2 * C * R ≤ 0 ∨ B ^ 2 ≤ 4 * A * C
  rw [← sub_nonneg] at l r
  --> l : 0 ≤ X - L;  r : 0 ≤ R - X
  rcases le_or_gt C 0 with d | d
  --> d : C ≤ 0
  · rcases le_total 0 (B + C * (X + L)) with e | e; /-> e : 0 ≤ B + C * (X + L) -/ nlinarith only [a, e, l]
    --> e : B + C * (X + L) ≤ 0
    have : B + C * (X + R) ≤ 0 := by nlinarith
    nlinarith only [b, this, r]
  --> d : 0 < C
  rcases c with c | c | c | c <;> nlinarith [sq_nonneg (B + 2 * C * X), mul_nonneg d.le l, mul_nonneg d.le r]
structure Bu where
  {ι : Type}
  [f : Fintype ι]
  μ : ι → ℝ
attribute [instance] Bu.f
open Classical in
def Bu.so (B : Bu) (s) := sorted (fun k => max (sn s * B.μ k) 0) fun _ => le_max_right ..
def Bu.ν (B : Bu) (s) := (B.so s).choose
lemma Bu.spec (B : Bu) (s) : ∃ p : B.ι → ℕ, Antitone (B.ν s) ∧ (∀ i, 0 ≤ B.ν s i) ∧ p.Injective ∧ (∀ k, B.ν s (p k) = max (sn s * B.μ k) 0) ∧ ∀ i ∉ Set.range p, B.ν s i = 0 := (B.so s).choose_spec
lemma Bu.sum (B : Bu) (s) (f : ℝ → ℝ) (h : f 0 = 0) : HasSum (f ∘ B.ν s) (∑ k, f (max (sn s * B.μ k) 0)) := by
  obtain ⟨p, -, -, a, b, c⟩ := B.spec s
  --> p : B.ι → ℕ;  a : Function.Injective p;  b : ∀ (k : B.ι), B.ν s (p k) = max (sn s * B.μ k) 0
  --> c : ∀ i ∉ Set.range p, B.ν s i = 0
  simp only [← b]; /-> ⊢ HasSum (f ∘ B.ν s) (∑ x, f (B.ν s (p x))) -/ exact (a.hasSum_iff fun i z => by simp [c i z, h]).1 (hasSum_fintype _)
variable (F : Facts)
def sp (t x y : ℕ) : Bu := if h : t ≠ 0 ∧ x < 8 then ⟨(dia (Csym F t y h.2)).μ⟩ else ⟨(dia (Tsym x y)).μ⟩
lemma sp_tr {t x y c} (h : t = 0 ∨ x < 8) (C : 0 < c) : SS t x y c = ∑ k, (sp F t x y).μ k ^ c := by
  by_cases e : t = 0
  --> e : t = 0
  · rw [SS, sp, if_pos e, dif_neg (by omega)]; /-> ⊢ (Rg c fun x_1 => LK x y 0 0) = ∑ k, { ι := Fin x → Fin y → Fin 4, f := Pi.instFintype, μ := (dia ⋯).μ }.μ k ^ c -/ exact (dia (Tsym x y)).rg C
  --> e : ¬t = 0
  rw [SS, sp, if_neg e, dif_pos (by omega)]; /-> ⊢ (Rg c fun x_1 => Ch (fl t y) (fg t x y)) = ∑ k, { ι := Fin (fl t y) → Fin 34, f := Pi.instFintype, μ := (dia ⋯).μ }.μ k ^ c -/ exact (dia (Csym F t y (x := x) (by omega))).rg C
lemma sp_op {o} (O : o < no) (h : ot o ≠ 0) : ∃ D : Dg (Ch (ln o) (og o)), sp F (ot o) (ox o) (oy o) = ⟨D.μ⟩ := ⟨_, dif_pos ⟨h, (f5 F O).1⟩⟩
lemma sp_mom {t x y p a b} (T : t < 2) (h : t = 0 ∨ x < 8) (P : p < 2) (e : a = x ∧ b = y ∨ t = 0 ∧ a = y ∧ b = x) :
    Mom (sp F t x y).μ fun j => SS (t + 1) (if t = 0 then 3 * p + j else x) (if t = 0 then a else j) b := by
  interval_cases t
  --> T : 0 < 2;  h : 0 = 0 ∨ x < 8;  e : a = x ∧ b = y ∨ 0 = 0 ∧ a = y ∧ b = x
  --> ⊢ Mom (sp F 0 x y).μ fun j => SS (0 + 1) (if 0 = 0 then 3 * p + j else x) (if 0 = 0 then a else j) b
  · obtain ⟨w, u, v⟩ := mom0 F x y P
    --> w : (Fin x → Fin y → Fin 4) → ℝ;  u : ∀ (k : Fin x → Fin y → Fin 4), 0 ≤ w k
    --> v : ∀ j < 3, (fun j => SS 1 (3 * p + j) x y) j = ∑ k, w k * (dia ⋯).μ k ^ j
    rw [sp, dif_neg (by omega)]; refine ⟨w, u, fun j J => .trans ?_ (v j J)⟩
    --> j : ℕ;  J : j < 3  ⊢ (fun j => …) j = (fun j => SS 1 (3 * p + j) x y) j
    obtain ⟨rfl, rfl⟩ | ⟨-, rfl, rfl⟩ := e; /-> h : 0 = 0 ∨ a < 8;  w : (Fin a → Fin b → Fin 4) → ℝ;  u : ∀ (k : Fin a → Fin b → Fin 4), 0 ≤ w k;  v : ∀ j < 3, (fun j => SS 1 (3 * p + j) a b) j = ∑ k, w k * (dia ⋯).μ k ^ j  ⊢ (fun j => SS (0 + 1) (if 0 = 0 then 3 * p + j else a) (if 0 = 0 then a else j) b) j = (fun j => SS 1 (3 * p + j) a b) j -/ exacts [rfl, swN F (x := 3 * p + j) (by omega) ..]
  --> T : 1 < 2;  h : 1 = 0 ∨ x < 8;  e : a = x ∧ b = y ∨ 1 = 0 ∧ a = y ∧ b = x
  --> ⊢ Mom (sp F 1 x y).μ fun j => SS (1 + 1) (if 1 = 0 then 3 * p + j else x) (if 1 = 0 then a else j) b
  rw [show b = y by omega, sp, dif_pos (by omega)]; /-> ⊢ Mom { ι := Fin (fl 1 y) → Fin 34, f := Pi.instFintype, μ := (dia ⋯).μ }.μ fun j => SS (1 + 1) (if 1 = 0 then 3 * p + j else x) (if 1 = 0 then a else j) y -/ exact mom1 F y (by omega)
lemma block {o s A Z b k} (O : o < no) (S : s < 2) (D : Dg (Ch (ln o) (og o))) (a : 0 ≤ A) (z : 0 ≤ Z) (K : b + k ≤ nv o s)
    (d : ∀ i < k, 0 < gm o s A Z (b + i) (b + i)) (p : psd k fun i j => gm o s A Z (b + i) (b + j) - if i = j then (ge o s A Z b k + 1e-20) * gm o s A Z (b + i) (b + i) else 0)
    (F : Facts) (c : #{k | 0 < (sn s * D.μ k - A) * (1 - Z * (sn s * D.μ k))} < k) : False := by
  obtain ⟨V, R, r, h⟩ := trial F O D S
  --> V R : ℕ → Eu (Fin (ln o) → Fin 34)
  --> r : ∀ (i : ℕ) (k : Fin (ln o) → Fin 34), (R i).ofLp k = (sn s * D.μ k - g1 o s i i) * (V i).ofLp k
  --> h : ∀ j < nv o s, ‖R j‖ ≤ rr o s j ∧ |g1 o s j j| ≤ 2 ∧ ∀ i < nv o s, inner ℝ (V i) (V j) = gg o s i j ∧ |inner ℝ (V i) (R j + g1 o s j j • V j) - g1 o s i j| ≤ eps
  have E : 0 ≤ eps := by norm_num [eps]
  let e := eps * (1 + A * Z + 4 * Z); have e0 : 0 ≤ e := by positivity
  refine lehm (sn s * D.μ ·) A Z (fun i : Fin k => V (b + i)) (by simpa) (fun i j => gm o s A Z (b + i) (b + j)) (fun i => √(Z * rr o s (b + i) ^ 2 + e)) (fun i j => abs_le.1 ?_) (fun i => d i i.2) (ge o s A Z b k + 1e-20) ?_ fun c => ?_
  --> i j : Fin k
  --> ⊢ |gm o s A Z (b + ↑i) (b + ↑j) - QF (fun x => sn s * D.μ x) A Z (V (b + ↑i)) (V (b + ↑j))| ≤ √(Z * rr o s (b + ↑i) ^ 2 + e) * √(Z * rr o s (b + ↑j) ^ 2 + e)
  · have I : b + i < nv o s := by omega
    have J : b + j < nv o s := by omega
    generalize b + i = i at *; generalize b + j = j at *
    --> i : ℕ;  I : i < nv o s;  j : ℕ;  J : j < nv o s
    --> ⊢ |gm o s A Z i j - QF (fun x => sn s * D.μ x) A Z (V i) (V j)| ≤ √(Z * rr o s i ^ 2 + e) * √(Z * rr o s j ^ 2 + e)
    obtain ⟨r1, t1, u⟩ := h i I; obtain ⟨r2, t2, v⟩ := h j J; obtain ⟨v, w⟩ := v i I
    --> r1 : ‖R i‖ ≤ rr o s i;  t1 : |g1 o s i i| ≤ 2
    --> u : ∀ i_1 < nv o s, inner ℝ (V i_1) (V i) = gg o s i_1 i ∧ |inner ℝ (V i_1) (R i + g1 o s i i • V i) - g1 o s i_1 i| ≤ eps
    --> r2 : ‖R j‖ ≤ rr o s j;  t2 : |g1 o s j j| ≤ 2
    --> v✝ : ∀ i < nv o s, inner ℝ (V i) (V j) = gg o s i j ∧ |inner ℝ (V i) (R j + g1 o s j j • V j) - g1 o s i j| ≤ eps
    --> v : inner ℝ (V i) (V j) = gg o s i j;  w : |inner ℝ (V i) (R j + g1 o s j j • V j) - g1 o s i j| ≤ eps
    have : gm o s A Z i j - QF (sn s * D.μ ·) A Z (V i) (V j) = Z * inner ℝ (R i) (R j) + (inner ℝ (V i) (R j + g1 o s j j • V j) - g1 o s i j) * (Z * (g1 o s i i + g1 o s j j) - 1 - A * Z) := by
      suffices QF (sn s * D.μ ·) A Z (V i) (V j) + Z * inner ℝ (R i) (R j) + (Z * (g1 o s i i + g1 o s j j) - 1 - A * Z) * inner ℝ (V i) (R j + g1 o s j j • V j) = (Z * g1 o s i i * g1 o s j j - A) * inner ℝ (V i) (V j) by rw [gm, ← v]; /-> this : QF (fun x => sn s * D.μ x) A Z (V i) (V j) + Z * inner ℝ (R i) (R j) + (Z * (g1 o s i i + g1 o s j j) - 1 - A * Z) * inner ℝ (V i) (R j + g1 o s j j • V j) = (Z * g1 o s i i * g1 o s j j - A) * inner ℝ (V i) (V j)  ⊢ (1 + A * Z - Z * (g1 o s i i + g1 o s j j)) * g1 o s i j + (Z * g1 o s i i * g1 o s j j - A) * inner ℝ (V i) (V j) - … = … -/ linarith only [this]
      simp only [QF, ipe, mul_sum, ← sum_add_distrib]; refine sum_congr rfl fun _ _ => ?_; simp [r]; /-> x✝¹ : Fin (ln o) → Fin 34;  x✝ : x✝¹ ∈ univ  ⊢ (sn s * D.μ x✝¹ - A) * (1 - Z * (sn s * D.μ x✝¹)) * ((V i).ofLp x✝¹ * (V j).ofLp x✝¹) + Z * ((sn s * D.μ x✝¹ - g1 o s i i) * (V i).ofLp x✝¹ * ((sn s * D.μ x✝¹ - g1 o s j j) * (V j).ofLp x✝¹)) + … * ((V i).ofLp x✝¹ * ((sn s * D.μ x✝¹ - g1 o s j j) * (V j).ofLp x✝¹ + g1 o s j j * (V j).ofLp x✝¹)) = (Z * g1 o s i i * g1 o s j j - A) * ((V i).ofLp x✝¹ * (V j).ofLp x✝¹) -/ ring
    have t : |Z * (g1 o s i i + g1 o s j j) - 1 - A * Z| ≤ 1 + A * Z + 4 * Z := by rw [abs_le] at *; /-> t1 : -2 ≤ g1 o s i i ∧ g1 o s i i ≤ 2;  t2 : -2 ≤ g1 o s j j ∧ g1 o s j j ≤ 2;  w : -eps ≤ … ∧ inner ℝ (V i) (R j + g1 o s j j • V j) - g1 o s i j ≤ eps  ⊢ -(1 + A * Z + 4 * Z) ≤ … ∧ Z * (g1 o s i i + g1 o s j j) - 1 - A * Z ≤ 1 + A * Z + 4 * Z -/ constructor <;> nlinarith only [t1, t2, a, z]
    have n := (norm_nonneg _).trans r1
    --> n : 0 ≤ rr o s i
    grw [this, abs_add_le, abs_mul, abs_mul, t, w, abs_real_inner_le_norm, r1, r2, abs_of_nonneg z, ← Real.sqrt_mul (by positivity)]
    --> ⊢ Z * (rr o s i * rr o s j) + eps * (1 + A * Z + 4 * Z) ≤ √((Z * rr o s i ^ 2 + e) * (Z * rr o s j ^ 2 + e))
    exact Real.le_sqrt_of_sq_le (by have := mul_nonneg (mul_nonneg z e0) (sq_nonneg (rr o s i - rr o s j)); unfold e at *; /-> e0 : 0 ≤ eps * (1 + A * Z + 4 * Z);  this : 0 ≤ Z * (eps * (1 + A * Z + 4 * Z)) * (rr o s i - rr o s j) ^ 2  ⊢ (Z * (rr o s i * rr o s j) + eps * (1 + A * Z + 4 * Z)) ^ 2 ≤ (Z * rr o s i ^ 2 + eps * (1 + A * Z + 4 * Z)) * (Z * rr o s j ^ 2 + eps * (1 + A * Z + 4 * Z)) -/ linarith only [this])
  --> ⊢ ∑ i, √(Z * rr o s (b + ↑i) ^ 2 + e) ^ 2 / gm o s A Z (b + ↑i) (b + ↑i) < ge o s A Z b k + 1e-20
  · simp (disch := positivity) only [Real.sq_sqrt, ge, sum_range]; /-> ⊢ ∑ x, (Z * rr o s (b + ↑x) ^ 2 + e) / gm o s A Z (b + ↑x) (b + ↑x) < ∑ i, (Z * rr o s (b + ↑i) ^ 2 + eps * (1 + A * Z + 4 * Z)) / gm o s A Z (b + ↑i) (b + ↑i) + 1e-20 -/ norm_num [e]
  --> c : Fin k → ℝ
  --> ⊢ (ge o s A Z b k + 1e-20) * ∑ i, gm o s A Z (b + ↑i) (b + ↑i) * c i ^ 2 ≤ ∑ i, ∑ j, c i * gm o s A Z (b + ↑i) (b + ↑j) * c j
  have := p fun i => if h : i < k then c ⟨i, h⟩ else 0
  --> this : 0 ≤ ∑ i ∈ range k, ∑ j ∈ range k, (if h : i < k then c ⟨i, h⟩ else 0) * (fun i j => gm o s A Z (b + i) (b + j) - if i = j then (ge o s A Z b k + 1e-20) * gm o s A Z (b + i) (b + i) else 0) i j * if h : j < k then c ⟨j, h⟩ else 0
  simp [sum_range, mul_sub, sub_mul, Fin.val_inj] at this
  --> this : ∑ x, c x * ((ge o s A Z b k + 1e-20) * gm o s A Z (b + ↑x) (b + ↑x)) * c x ≤ ∑ x, ∑ x_1, c x * gm o s A Z (b + ↑x) (b + ↑x_1) * c x_1
  rw [mul_sum]; /-> ⊢ ∑ i, (ge o s A Z b k + 1e-20) * (gm o s A Z (b + ↑i) (b + ↑i) * c i ^ 2) ≤ … -/ exact le_trans (sum_le_sum fun _ _ => le_of_eq (by ring)) this
def Cl (n) := if kd n = 0 then ∑ k ∈ range (pn n), pc n k * SS (ft n) (fx n) (fy n) (pe n k) ≤ val n else
  if kd n = 1 then (sp F (ft n) (fx n) (fy n)).ν (sg n) (ix n) ≤ val n else val n ≤ (sp F (ft n) (fx n) (fy n)).ν (sg n) (ix n)
lemma crs {t x y c u a b d} (F : Facts) (X : t = 0 ∨ x < 8) (h : cross t x y c u a b d = 1) : SS t x y c = SS u a b d := by
  obtain h | ⟨T, h⟩ | ⟨rfl, rfl, l, m, rfl, rfl, rfl⟩ := one_ne_zero.ite_eq_left_iff.1 h
  --> h : t = 0 ∧ u = 0 ∧ x = b ∧ y = a ∧ c = d
  · simp only [h]; /-> ⊢ SS 0 b a d = SS 0 a b d -/ apply swA
  --> T : t < 2;  h : u = t ∧ x = a ∧ y = d ∧ c = b
  · simp only [h]; interval_cases t; /-> X : 0 = 0 ∨ x < 8;  h✝ : cross 0 x y c u a b d = 1;  T : 0 < 2;  h : u = 0 ∧ x = a ∧ y = d ∧ c = b  ⊢ SS 0 a d b = SS 0 a b d -/ exacts [swB .., swN F (by omega) ..]
  --> X : 1 = 0 ∨ x < 8;  l : 6 ≤ x;  m : x < 8;  h : cross 1 x a b 0 a b (x - 2) = 1
  --> ⊢ SS 1 x a b = SS 0 a b (x - 2)
  rw [netw F _ _ m]; /-> ⊢ (Rg (ll x) fun i => LK a b (x / 3) (Numerics.lp x i)) = SS 0 a b (x - 2) -/ interval_cases x <;> rfl
lemma claims (n) (L : n < ncl) : Cl F n := by
  induction n using Nat.strong_induction_on with | _ n ih
  --> ih : ∀ m < n, m < ncl → Cl F m
  by_contra N
  --> N : ¬Cl F n  ⊢ False
  have ih (r) (h : r < n) := ih r h (h.trans L)
  --> ih : ∀ r < n, Cl F r
  have f := F.2.2.2.2.2.2.2.2.2.2.1
  obtain ⟨-, X, S, -, Y, h⟩ := f n L
  --> X : ft n = 0 ∨ fx n < 8;  S : sg n < 2;  Y : arg n 0 = 0 ∨ arg n 1 < 8
  replace f := fun n L => (f n L).2.1
  --> f : ∀ n < ncl, ft n = 0 ∨ fx n < 8
  revert h; generalize eB : sp F (arg n 0) (arg n 1) (arg n 2) = B
  --> B : Bu;  eB : sp F (arg n 0) (arg n 1) (arg n 2) = B  ⊢ (long)
  have an (s) := (B.spec s).choose_spec.1; have nn (s) := (B.spec s).choose_spec.2.1
  --> an : ∀ (s : ℕ), Antitone (B.ν s);  nn : ∀ (s i : ℕ), 0 ≤ B.ν s i  ⊢ (long)
  have us {r k s} (h : use n r k s = 1) : (k = 1 → B.ν s (ix r) ≤ val r) ∧ (k = 2 → val r ≤ B.ν s (ix r)) := by
    obtain ⟨a, b, c, d, ⟨l, e⟩ | ⟨rfl, e⟩⟩ := one_ne_zero.ite_eq_left_iff.1 h <;> constructor <;> rintro rfl
    --> a : ft r = arg n 0;  b : fx r = arg n 1;  c : fy r = arg n 2;  d : sg r = s;  l : r < n
    --> h : use n r 1 s = 1;  e : kd r = 1  ⊢ B.ν s (ix r) ≤ val r
    iterate 2 simpa [Cl, a, b, c, d, e, eB] using ih r l
    --> d : sg r = s;  ih✝ : ∀ m < r, m < ncl → Cl F m;  L : r < ncl;  N : ¬Cl F r;  ih : ∀ r_1 < r, Cl F r_1
    --> X : ft r = 0 ∨ fx r < 8;  S : sg r < 2;  Y : arg r 0 = 0 ∨ arg r 1 < 8
    --> eB : sp F (arg r 0) (arg r 1) (arg r 2) = B;  a : ft r = arg r 0;  b : fx r = arg r 1
    --> c : fy r = arg r 2;  e : kd r = 3 - 1;  h : use r r 1 s = 1  ⊢ B.ν s (ix r) ≤ val r
    all_goals apply le_of_lt; simpa [Cl, a, b, c, d, e, eB] using N
  have uu {j t x y} (h : uq n j t x y = 1) : ∑ k ∈ range (pn (qr n j)), qc n j k * SS t x y (pe (qr n j) k) ≤ qw n j * val (qr n j) := by
    simp only [qc, mul_assoc, ← mul_sum]
    --> ⊢ qw n j * ∑ i ∈ range (pn (qr n j)), pc (qr n j) i * SS t x y (pe (qr n j) i) ≤ qw n j * val (qr n j)
    obtain ⟨rfl, rfl, rfl, e, ⟨l, w⟩ | ⟨l, w⟩⟩ | e := one_ne_zero.ite_eq_left_iff.1 h
    --> h : uq n j (ft (qr n j)) (fx (qr n j)) (fy (qr n j)) = 1;  e : kd (qr n j) = 0;  l : qr n j < n
    --> w : 0 ≤ qw n j
    --> ⊢ qw n j * ∑ i ∈ range (pn (qr n j)), pc (qr n j) i * SS (ft (qr n j)) (fx (qr n j)) (fy (qr n j)) (pe (qr n j) i) ≤ qw n j * val (qr n j)
    · gcongr; /-> ⊢ … ≤ val (qr n j) -/ simpa [Cl, e] using ih _ l
    --> h : uq n j (ft (qr n j)) (fx (qr n j)) (fy (qr n j)) = 1;  e : kd (qr n j) = 0;  l : qr n j = n
    --> w : qw n j ≤ 0
    --> ⊢ qw n j * ∑ i ∈ range (pn (qr n j)), pc (qr n j) i * SS (ft (qr n j)) (fx (qr n j)) (fy (qr n j)) (pe (qr n j) i) ≤ qw n j * val (qr n j)
    · rw [l] at e ⊢; simp [Cl, e] at N; /-> e : kd n = 0;  N : val n < ∑ k ∈ range (pn n), pc n k * SS (ft n) (fx n) (fy n) (pe n k)  ⊢ qw n j * ∑ i ∈ range (pn n), pc n i * SS (ft n) (fx n) (fy n) (pe n i) ≤ qw n j * val n -/ nlinarith only [N, w]
    --> e : qw n j = 0
    simp [e]
  rintro (⟨-, b, h⟩ | ⟨-, O, t, x, y, T, u, j, a, z, az, i, K, d, p⟩ | ⟨-, k, v⟩ | ⟨-, l, k, p, K, t, x, y, c, e, E, z, v⟩ | ⟨K, P, ⟨-, O, t, x, y, T, c, e, I, v⟩ | ⟨-, l, k, p, c, v, h⟩⟩)
  --> b : ∀ s < 2, ∀ i < bn n s + 1, (lo n s i ≤ 0 ∨ use n (bl0 (bo n s + i)) 2 s = 1 ∧ i ≤ ix (bl0 (bo n s + i))) ∧ use n (bh0 (bo n s + i)) 1 s = 1 ∧ ix (bh0 (bo n s + i)) ≤ i
  · have bx {s i} (S : s < 2) (I : i < bn n s + 1) : lo n s i ≤ B.ν s i ∧ B.ν s i ≤ hi n s i := by
      obtain ⟨a, b, c⟩ := b s S i I
      --> a : lo n s i ≤ 0 ∨ use n (bl0 (bo n s + i)) 2 s = 1 ∧ i ≤ ix (bl0 (bo n s + i))
      --> b : use n (bh0 (bo n s + i)) 1 s = 1;  c : ix (bh0 (bo n s + i)) ≤ i
      exact ⟨a.elim (·.trans (nn ..)) fun a => max_le (((us a.1).2 rfl).trans (an s a.2)) (nn ..), (an s c).trans ((us b).1 rfl)⟩
    obtain ⟨-, ev, z, q, p, v⟩ | ⟨-, T, P, q, e, d, v, p⟩ := h
    --> ev : arg n 3 % 2 = 0;  z : 0 < arg n 3
    --> q : ∀ j < qn n, uq n j (arg n 0) (arg n 1) (arg n 2) = 1 ∧ ∀ k < pn (qr n j), arg n 3 ≤ pe (qr n j) k
    --> p : ∀ s < 2, pos n s (arg n 3) 0 36 0 (hi n s (bn n s)) = 1 ∧ ∀ i < bn n s, pos n s 0 (bm n s i) 36 (lo n s i) (hi n s i) = 1
    --> v : ∑ j ∈ range (qn n), qw n j * val (qr n j) < ∑ s ∈ range 2, ∑ i ∈ range (bn n s), bm n s i
    · have pp {j k} (J : j ∈ range _) (K : k ∈ range _) := z.trans_le ((q j (mem_range.1 J)).2 k (mem_range.1 K))
      --> pp : ∀ {j k : ℕ}, j ∈ range (qn n) → k ∈ range (pn (qr n j)) → 0 < pe (qr n j) k
      have q0 : QQ n 0 0 = 0 := sum_eq_zero fun j J => sum_eq_zero fun k K => by simp [(pp J K).ne']
      refine v.not_ge (le_trans (sum_le_sum fun s S => le_trans ?_ (sum_le_hasSum (range (bn n s)) (fun i I => ?_) (B.sum s (fun x => QQ n 0 (sn s * x)) (by simpa)))) (le_trans (le_of_eq ?_) (sum_le_sum fun j J => uu (q j (mem_range.1 J)).1)))
      --> s : ℕ;  S : s ∈ range 2
      --> ⊢ ∑ i ∈ range (bn n s), bm n s i ≤ ∑ i ∈ range (bn n s), ((fun x => QQ n 0 (sn s * x)) ∘ B.ν s) i
      · refine sum_le_sum fun i I => ?_
        --> i : ℕ;  I : i ∈ range (bn n s)  ⊢ bm n s i ≤ ((fun x => QQ n 0 (sn s * x)) ∘ B.ν s) i
        rw [mem_range] at S I; /-> S : s < 2;  I : i < bn n s -/ exact (bx S (by omega)).elim (pos_le ((p s S).2 i I) (le_max_right ..))
      --> s : ℕ;  S : s ∈ range 2;  i : ℕ;  I : i ∉ range (bn n s)
      --> ⊢ 0 ≤ ((fun x => QQ n 0 (sn s * x)) ∘ B.ν s) i
      · rw [mem_range] at S I
        --> S : s < 2;  I : ¬i < bn n s
        have := pos_le (p s S).1 le_rfl (nn s i) ((an s (not_lt.1 I)).trans (bx S (by omega)).2)
        --> this : 0 ≤ QQ n (arg n 3) (sn s * B.ν s i)
        refine (mul_nonneg this ((Nat.even_iff.2 ev).pow_nonneg (sn s * B.ν s i))).trans_eq ?_
        --> ⊢ QQ n (arg n 3) (sn s * B.ν s i) * (sn s * B.ν s i) ^ arg n 3 = ((fun x => QQ n 0 (sn s * x)) ∘ B.ν s) i
        simp only [QQ, sum_mul, mul_assoc, ← pow_add]
        --> ⊢ ∑ x ∈ range (qn n), ∑ x_1 ∈ range (pn (qr n x)), qc n x x_1 * (sn s * B.ν s i) ^ (pe (qr n x) x_1 - arg n 3 + arg n 3) = ((fun x => ∑ j ∈ range (qn n), ∑ k ∈ range (pn (qr n j)), qc n j k * (sn s * x) ^ (pe (qr n j) k - 0)) ∘ B.ν s) i
        exact sum_congr rfl fun j J => sum_congr rfl fun k K => by rw [Nat.sub_add_cancel ((q j (mem_range.1 J)).2 k (mem_range.1 K))]; /-> j : ℕ;  J : j ∈ range (qn n);  k : ℕ;  K : k ∈ range (pn (qr n j))  ⊢ qc n j k * (sn s * B.ν s i) ^ pe (qr n j) k = qc n j k * (sn s * B.ν s i) ^ (pe (qr n j) k - 0) -/ rfl
      --> ⊢ ∑ i ∈ range 2, ∑ k, QQ n 0 (sn i * max (sn i * B.μ k) 0) = ∑ i ∈ range (qn n), ∑ k ∈ range (pn (qr n i)), qc n i k * SS (arg n 0) (arg n 1) (arg n 2) (pe (qr n i) k)
      trans ∑ k, QQ n 0 (B.μ k)
      --> ⊢ ∑ i ∈ range 2, ∑ k, QQ n 0 (sn i * max (sn i * B.μ k) 0) = ∑ k, QQ n 0 (B.μ k)
      · rw [sum_comm]; congr! 1 with k; /-> k : B.ι;  a✝ : k ∈ univ  ⊢ ∑ x ∈ range 2, QQ n 0 (sn x * max (sn x * B.μ k) 0) = QQ n 0 (B.μ k) -/ rcases le_total 0 (B.μ k) with h | h <;> simp [sum_range_succ, sn, h, q0]
      --> ⊢ ∑ k, QQ n 0 (B.μ k) = …
      unfold QQ; rw [sum_comm]; congr! 1 with j J; rw [sum_comm]; congr! 1 with k K; rw [sp_tr F Y (pp J K), eB, mul_sum]; /-> j : ℕ;  J : j ∈ range (qn n);  k : ℕ;  K : k ∈ range (pn (qr n j))  ⊢ ∑ x, qc n j k * B.μ x ^ (pe (qr n j) k - 0) = ∑ i, qc n j k * B.μ i ^ pe (qr n j) k -/ rfl
    --> T : arg n 0 < 2;  P : arg n 3 < 2
    --> q : ∀ j < 3, uq n j (arg n 0 + 1) (if arg n 0 = 0 then 3 * arg n 3 + j else arg n 1) (if arg n 0 = 0 then arg n 4 else j) = 1 ∧ (qw n j = 0 ∨ pn (qr n j) = arg n 6 + 1 ∧ ∀ k < arg n 6 + 1, pe (qr n j) k = pe (qr n 0) k)
    --> e : arg n 4 = arg n 1 ∧ ex (qr n 0) = arg n 2 ∨ arg n 0 = 0 ∧ arg n 4 = arg n 2 ∧ ex (qr n 0) = arg n 1
    --> d : ∀ k < arg n 6, 0 < qc n 2 (k + 1) ∧ qc n 1 (k + 1) ^ 2 ≤ 4 * qc n 0 (k + 1) * qc n 2 (k + 1)
    --> v : ∑ j ∈ range 3, qw n j * val (qr n j) < 0
    --> p : ∀ s < 2, ∀ i < bn n s + 1, qp (qc n 0 0) (qc n 1 0 * sn s) (qc n 2 0) (if i < bn n s then lo n s i else 0) (hi n s i) = 1
    refine v.not_ge (le_trans (b := ∑ j ∈ range 3, ∑ k ∈ range (arg n 6 + 1), qc n j k * SS (arg n 0 + 1) (if arg n 0 = 0 then 3 * arg n 3 + j else arg n 1) (if arg n 0 = 0 then arg n 4 else j) (pe (qr n 0) k)) ?_ (sum_le_sum fun j J => ?_))
    --> ⊢ 0 ≤ ∑ j ∈ range 3, ∑ k ∈ range (arg n 6 + 1), qc n j k * SS (arg n 0 + 1) (if arg n 0 = 0 then 3 * arg n 3 + j else arg n 1) (if arg n 0 = 0 then arg n 4 else j) (pe (qr n 0) k)
    · classical
      rw [sum_comm, sum_range_succ']
      --> ⊢ 0 ≤ ∑ k ∈ range (arg n 6), ∑ x ∈ range 3, qc n x (k + 1) * SS (arg n 0 + 1) (if arg n 0 = 0 then 3 * arg n 3 + x else arg n 1) (if arg n 0 = 0 then arg n 4 else x) (pe (qr n 0) (k + 1)) + ∑ x ∈ range 3, qc n x 0 * SS (arg n 0 + 1) (if arg n 0 = 0 then 3 * arg n 3 + x else arg n 1) (if arg n 0 = 0 then arg n 4 else x) (pe (qr n 0) 0)
      refine add_nonneg (sum_nonneg fun k K => ?_) ((eB ▸ sp_mom F T Y P e).nn _ fun k => ?_)
      --> k : ℕ;  K : k ∈ range (arg n 6)
      --> ⊢ 0 ≤ ∑ x ∈ range 3, qc n x (k + 1) * SS (arg n 0 + 1) (if arg n 0 = 0 then 3 * arg n 3 + x else arg n 1) (if arg n 0 = 0 then arg n 4 else x) (pe (qr n 0) (k + 1))
      · obtain ⟨c, d⟩ := d k (mem_range.1 K)
        --> c : 0 < qc n 2 (k + 1);  d : qc n 1 (k + 1) ^ 2 ≤ 4 * qc n 0 (k + 1) * qc n 2 (k + 1)
        have g (x : ℝ) : 0 ≤ qc n 0 (k + 1) + qc n 1 (k + 1) * x + qc n 2 (k + 1) * x ^ 2 := by nlinarith only [c, d, sq_nonneg (qc n 1 (k + 1) + 2 * qc n 2 (k + 1) * x)]
        refine ((sp_mom F (x := arg n 4) (y := pe (qr n 0) (k + 1)) T (by omega) P (.inl ⟨rfl, rfl⟩)).nn (qc n · (k + 1)) fun _ => g _).trans_eq ?_
        --> ⊢ ∑ j ∈ range 3, qc n j (k + 1) * SS (arg n 0 + 1) (if arg n 0 = 0 then 3 * arg n 3 + j else arg n 4) (if arg n 0 = 0 then arg n 4 else j) (pe (qr n 0) (k + 1)) = …
        congr! 3; /-> a✝ : x✝ ∈ range 3  ⊢ (if arg n 0 = 0 then 3 * arg n 3 + x✝ else arg n 4) = if arg n 0 = 0 then 3 * arg n 3 + x✝ else arg n 1 -/ split_ifs <;> omega
      --> k : B.ι  ⊢ 0 ≤ qc n 0 0 + qc n 1 0 * B.μ k + qc n 2 0 * B.μ k ^ 2
      obtain ⟨s, S, w⟩ : ∃ s < 2, B.μ k = sn s * max (sn s * B.μ k) 0 := (le_total 0 (B.μ k)).elim (fun h => ⟨0, by simp [sn, h]⟩) fun h => ⟨1, by simp [sn, h]⟩
      obtain ⟨f, -, -, -, g, -⟩ := B.spec s
      --> f : B.ι → ℕ;  g : ∀ (k : B.ι), B.ν s (f k) = max (sn s * B.μ k) 0
      have I : min (f k) (bn n s) < bn n s + 1 := by omega
      rw [w, ← g, mul_pow, show sn s ^ 2 = 1 by simp [sn], one_mul, ← mul_assoc]
      --> ⊢ 0 ≤ qc n 0 0 + qc n 1 0 * sn s * B.ν s (f k) + qc n 2 0 * B.ν s (f k) ^ 2
      refine qp_le (p s S _ I) ?_ ((an s (min_le_left ..)).trans (bx S I).2)
      --> ⊢ (if min (f k) (bn n s) < bn n s then lo n s (min (f k) (bn n s)) else 0) ≤ B.ν s (f k)
      split_ifs; /-> h✝ : min (f k) (bn n s) < bn n s  ⊢ lo n s (min (f k) (bn n s)) ≤ B.ν s (f k) -/ exacts [(bx S I).1.trans (an s (by omega)), nn ..]
    --> j : ℕ;  J : j ∈ range 3
    --> ⊢ ∑ k ∈ range (arg n 6 + 1), qc n j k * SS (arg n 0 + 1) (if arg n 0 = 0 then 3 * arg n 3 + j else arg n 1) (if arg n 0 = 0 then arg n 4 else j) (pe (qr n 0) k) ≤ qw n j * val (qr n j)
    obtain ⟨u, w | ⟨w, g⟩⟩ := q j (mem_range.1 J); /-> u : uq n j (arg n 0 + 1) (if arg n 0 = 0 then 3 * arg n 3 + j else arg n 1) (if arg n 0 = 0 then arg n 4 else j) = 1;  w : qw n j = 0 -/ simp [qc, w]
    --> u : uq n j (arg n 0 + 1) (if arg n 0 = 0 then 3 * arg n 3 + j else arg n 1) (if arg n 0 = 0 then arg n 4 else j) = 1
    --> w : pn (qr n j) = arg n 6 + 1;  g : ∀ k < arg n 6 + 1, pe (qr n j) k = pe (qr n 0) k
    grw [← uu u, w]; /-> ⊢ … ≤ ∑ k ∈ range (arg n 6 + 1), qc n j k * SS (arg n 0 + 1) (if arg n 0 = 0 then 3 * arg n 3 + j else arg n 1) (if arg n 0 = 0 then arg n 4 else j) (pe (qr n j) k) -/ exact sum_le_sum fun k K => by rw [g k (mem_range.1 K)]
  --> O : arg n 3 < no;  t : ot (arg n 3) = arg n 0;  x : ox (arg n 3) = arg n 1
  --> y : oy (arg n 3) = arg n 2;  T : arg n 0 ≠ 0;  u : use n (arg n 7) 1 (sg n) = 1
  --> j : ix (arg n 7) ≤ arg n 5;  a : 0 ≤ val (arg n 7);  z : 0 ≤ lz n;  az : val (arg n 7) * lz n ≤ 1
  --> i : arg n 4 = 0 ∨ use n (arg n 6) 2 (sg n) = 1 ∧ arg n 4 - 1 ≤ ix (arg n 6) ∧ 0 < val (arg n 6)
  --> K : arg n 4 - 1 + (arg n 5 - arg n 4 + 1) ≤ nv (arg n 3) (sg n)
  --> d : ∀ i < arg n 5 - arg n 4 + 1, 0 < gm (arg n 3) (sg n) (val (arg n 7)) (lz n) (arg n 4 - 1 + i) (arg n 4 - 1 + i)
  --> p : psd (arg n 5 - arg n 4 + 1) fun i j => gm (arg n 3) (sg n) (val (arg n 7)) (lz n) (arg n 4 - 1 + i) (arg n 4 - 1 + j) - if i = j then (ge (arg n 3) (sg n) (val (arg n 7)) (lz n) (arg n 4 - 1) (arg n 5 - arg n 4 + 1) + 1e-20) * gm (arg n 3) (sg n) (val (arg n 7)) (lz n) (arg n 4 - 1 + i) (arg n 4 - 1 + i) else 0
  · obtain ⟨D, e⟩ := sp_op F O (t ▸ T)
    --> D : Dg (Ch (ln (arg n 3)) (og (arg n 3)))
    --> e : sp F (ot (arg n 3)) (ox (arg n 3)) (oy (arg n 3)) = { ι := Fin (ln (arg n 3)) → Fin 34, f := Pi.instFintype, μ := D.μ }
    rw [t, x, y, eB] at e; obtain ⟨f, -, -, c, g, -⟩ := B.spec (sg n); clear eB; subst e
    --> an : ∀ (s : ℕ), Antitone ({ ι := Fin (ln (arg n 3)) → Fin 34, f := Pi.instFintype, μ := D.μ }.ν s)
    --> nn : ∀ (s i : ℕ), 0 ≤ { ι := Fin (ln (arg n 3)) → Fin 34, f := Pi.instFintype, μ := D.μ }.ν s i
    --> us : ∀ {r k s : ℕ}, use n r k s = 1 → (k = 1 → { ι := Fin (ln (arg n 3)) → Fin 34, f := Pi.instFintype, μ := D.μ }.ν s (ix r) ≤ val r) ∧ (k = 2 → val r ≤ { ι := Fin (ln (arg n 3)) → Fin 34, f := Pi.instFintype, μ := D.μ }.ν s (ix r))
    --> f : { ι := Fin (ln (arg n 3)) → Fin 34, f := Pi.instFintype, μ := D.μ }.ι → ℕ
    --> c : Function.Injective f
    --> g : ∀ (k : { ι := Fin (ln (arg n 3)) → Fin 34, f := Pi.instFintype, μ := D.μ }.ι), { ι := Fin (ln (arg n 3)) → Fin 34, f := Pi.instFintype, μ := D.μ }.ν (sg n) (f k) = max (sn (sg n) * { ι := Fin (ln (arg n 3)) → Fin 34, f := Pi.instFintype, μ := D.μ }.μ k) 0
    refine block O S D a z K d p F (Nat.lt_succ_of_le ((card_le_card_of_injOn f (fun k h => ?_) c.injOn).trans (Nat.card_Ico ..).le))
    --> k : { ι := Fin (ln (arg n 3)) → Fin 34, f := Pi.instFintype, μ := D.μ }.ι
    --> h : k ∈ ↑{k | 0 < (sn (sg n) * D.μ k - val (arg n 7)) * (1 - lz n * (sn (sg n) * D.μ k))}
    --> ⊢ f k ∈ ↑(Ico (arg n 4) (arg n 5))
    have g := g k; simp at h g ⊢; generalize sn (sg n) * D.μ k = m at h g
    --> m : ℝ;  h : 0 < (m - val (arg n 7)) * (1 - lz n * m)
    --> g : { ι := Fin (ln (arg n 3)) → Fin 34, f := Pi.instFintype, μ := D.μ }.ν (sg n) (f k) = max m 0
    --> ⊢ arg n 4 ≤ f k ∧ f k < arg n 5
    obtain ⟨h, w⟩ := (mul_pos_iff.1 h).resolve_right fun h => by nlinarith only [h.1, h.2, z, az]
    --> h : 0 < m - val (arg n 7);  w : 0 < 1 - lz n * m
    rw [max_eq_left (by linarith)] at g; constructor <;> by_contra l
    --> g : { ι := Fin (ln (arg n 3)) → Fin 34, f := Pi.instFintype, μ := D.μ }.ν (sg n) (f k) = m
    --> l : ¬arg n 4 ≤ f k  ⊢ False
    · obtain ⟨u, i, v⟩ := i.resolve_left (by omega)
      --> u : use n (arg n 6) 2 (sg n) = 1;  i : arg n 4 - 1 ≤ ix (arg n 6);  v : 0 < val (arg n 6)
      rw [lz, if_neg (by omega), sub_pos, one_div, inv_mul_lt_one₀ v, ← g] at w
      --> w : { ι := Fin (ln (arg n 3)) → Fin 34, f := Pi.instFintype, μ := D.μ }.ν (sg n) (f k) < val (arg n 6)
      exact w.not_ge (((us u).2 rfl).trans (an _ (by omega)))
    --> g : { ι := Fin (ln (arg n 3)) → Fin 34, f := Pi.instFintype, μ := D.μ }.ν (sg n) (f k) = m
    --> l : ¬f k < arg n 5  ⊢ False
    rw [sub_pos, ← g] at h; /-> h : val (arg n 7) < { ι := Fin (ln (arg n 3)) → Fin 34, f := Pi.instFintype, μ := D.μ }.ν (sg n) (f k) -/ exact h.not_ge ((an _ (by omega)).trans ((us u).1 rfl))
  --> k : kd n = 2;  v : val n ≤ 0
  · simp [Cl, k, v.trans ((Bu.spec _ _).choose_spec.2.1 _)] at N
  --> l : arg n 3 < n;  k : kd (arg n 3) = 0;  p : pn (arg n 3) = 1;  K : kd n = 1;  t : ft (arg n 3) = ft n
  --> x : fx (arg n 3) = fx n;  y : fy (arg n 3) = fy n;  c : pc (arg n 3) 0 = 1;  e : ex (arg n 3) % 2 = 0
  --> E : 0 < ex (arg n 3);  z : 0 ≤ val n;  v : val (arg n 3) ≤ val n ^ ex (arg n 3)
  · have h := ih _ l; unfold ex at e E v; simp [Cl, k, p, K, t, x, y, c, sp_tr F X E] at h N
    --> e : pe (arg n 3) 0 % 2 = 0;  E : 0 < pe (arg n 3) 0;  v : val (arg n 3) ≤ val n ^ pe (arg n 3) 0
    --> h : ∑ k, (sp F (ft n) (fx n) (fy n)).μ k ^ pe (arg n 3) 0 ≤ val (arg n 3)
    --> N : val n < (sp F (ft n) (fx n) (fy n)).ν (sg n) (ix n)
    generalize sp F (ft n) (fx n) (fy n) = B at h N; have e := Nat.even_iff.2 e
    --> eB : sp F (arg n 0) (arg n 1) (arg n 2) = B✝;  an : ∀ (s : ℕ), Antitone (B✝.ν s)
    --> nn : ∀ (s i : ℕ), 0 ≤ B✝.ν s i
    --> us : ∀ {r k s : ℕ}, use n r k s = 1 → (k = 1 → B✝.ν s (ix r) ≤ val r) ∧ (k = 2 → val r ≤ B✝.ν s (ix r))
    --> h : ∑ k, B.μ k ^ pe (arg n 3) 0 ≤ val (arg n 3);  N : val n < B.ν (sg n) (ix n)
    --> e : Even (pe (arg n 3) 0)
    have := le_hasSum (B.sum (sg n) (· ^ _) (zero_pow E.ne')) (ix n) fun _ _ => e.pow_nonneg _
    --> this : ((fun x => x ^ pe (arg n 3) 0) ∘ B.ν (sg n)) (ix n) ≤ ∑ k, max (sn (sg n) * B.μ k) 0 ^ pe (arg n 3) 0
    refine (pow_lt_pow_left₀ N z E.ne').not_ge (this.trans (le_trans (sum_le_sum fun k _ => ?_) (h.trans v)))
    --> k : B.ι;  x✝ : k ∈ univ  ⊢ max (sn (sg n) * B.μ k) 0 ^ pe (arg n 3) 0 ≤ B.μ k ^ pe (arg n 3) 0
    rw [max_def, sn]; /-> ⊢ (if (if sg n = 0 then 1 else -1) * B.μ k ≤ 0 then 0 else (if sg n = 0 then 1 else -1) * B.μ k) ^ pe (arg n 3) 0 ≤ B.μ k ^ pe (arg n 3) 0 -/ split_ifs <;> simp [E.ne', e.pow_nonneg, e.neg_pow]
  --> K : kd n = 0;  P : pn n = 1;  O : arg n 3 < no;  t : ot (arg n 3) = ft n;  x : ox (arg n 3) = fx n
  --> y : oy (arg n 3) = fy n;  T : ft n ≠ 0;  c : pc n 0 = 1;  e : ex n = 4
  --> I : ∀ m < nc (arg n 3), ∀ k < nc (arg n 3), |↑(xin (arg n 3) 1 m k) - 4611686018427387904 - 4611686018427387904 * xi (arg n 3) 1 m k| ≤ 36
  --> v : ∑ m ∈ range (nc (arg n 3)), run (arg n 3) 1 m ^ 2 ≤ val n
  · obtain ⟨D, g⟩ := sp_op F O (t ▸ T)
    --> D : Dg (Ch (ln (arg n 3)) (og (arg n 3)))
    --> g : sp F (ot (arg n 3)) (ox (arg n 3)) (oy (arg n 3)) = { ι := Fin (ln (arg n 3)) → Fin 34, f := Pi.instFintype, μ := D.μ }
    rw [t, x, y] at g; unfold ex at e; simp [Cl, K, P, c, e] at N; rw [sp_tr F X four_pos, g] at N
    --> e : pe n 0 = 4
    --> g : sp F (ft n) (fx n) (fy n) = { ι := Fin (ln (arg n 3)) → Fin 34, f := Pi.instFintype, μ := D.μ }
    --> N : val n < ∑ k, { ι := Fin (ln (arg n 3)) → Fin 34, f := Pi.instFintype, μ := D.μ }.μ k ^ 4
    exact N.not_ge ((trace4 F O D I).trans v)
  --> K : kd n = 0;  P : pn n = 1;  l : arg n 3 < n;  k : kd (arg n 3) = 0;  p : pn (arg n 3) = 1
  --> c : pc (arg n 3) 0 = pc n 0;  v : val (arg n 3) ≤ val n
  --> h : cross (ft n) (fx n) (fy n) (ex n) (ft (arg n 3)) (fx (arg n 3)) (fy (arg n 3)) (ex (arg n 3)) = 1 ∨ cross (ft (arg n 3)) (fx (arg n 3)) (fy (arg n 3)) (ex (arg n 3)) (ft n) (fx n) (fy n) (ex n) = 1
  have e := h.elim (crs F X) fun h => (crs F (f _ (l.trans L)) h).symm
  --> e : SS (ft n) (fx n) (fy n) (ex n) = SS (ft (arg n 3)) (fx (arg n 3)) (fy (arg n 3)) (ex (arg n 3))
  have h := ih _ l; unfold ex at e; simp [Cl, k, p, K, P, c, e] at h N; /-> e : SS (ft n) (fx n) (fy n) (pe n 0) = SS (ft (arg n 3)) (fx (arg n 3)) (fy (arg n 3)) (pe (arg n 3) 0);  h : pc n 0 * SS (ft (arg n 3)) (fx (arg n 3)) (fy (arg n 3)) (pe (arg n 3) 0) ≤ val (arg n 3);  N : val n < pc n 0 * SS (ft (arg n 3)) (fx (arg n 3)) (fy (arg n 3)) (pe (arg n 3) 0) -/ linarith

end H
end
end

section -- H.Fin

open Finset hiding val
open Numerics Real Problem Filter
namespace H
def pt {c a b} (x : Fin c × Fin a × Fin b) : Site := ![x.1, x.2.1, x.2.2]
lemma pt_ex {L M x} (h : x ∈ cube L) (l : L ≤ M) : ∃ y, @pt M M M y = x := by
  simp [cube] at h
  --> h : ∀ (a : Fin 3), 0 ≤ x a ∧ x a < ↑L
  let f (i) : Fin M := ⟨(x i).toNat, by have := h i; /-> i : Fin 3;  this : 0 ≤ x i ∧ x i < ↑L  ⊢ (x i).toNat < M -/ omega⟩
  exact ⟨(f 0, f 1, f 2), by ext i; /-> i : Fin 3  ⊢ pt (f 0, f 1, f 2) i = x i -/ fin_cases i <;> simp [pt, f, h]⟩
lemma cnt_le {L M} (l : L < M) : count L ≤ cZ M M M := by
  refine card_le_card_of_injOn (fun S k i j => if pt (k, i, j) ∈ S then 1 else 0) (fun S h => ?_) fun S h T g e => ?_
  --> S : Finset Site;  h : S ∈ ↑(filter Independent (cube L).powerset)
  --> ⊢ (fun S k i j => if pt (k, i, j) ∈ S then 1 else 0) S ∈ ↑{y | Ind y}
  · simp at h
    --> h : S ⊆ cube L ∧ Independent S
    have g (x y : Site) (d) (e : y = Function.update x d ((x d + 1) % M)) : (if x ∈ S then 1 else 0 : Fin 4).1 + (if y ∈ S then 1 else 0 : Fin 4).1 ≤ 1 := by
      split_ifs with a b <;> simp
      --> a : x ∈ S;  b : y ∈ S  ⊢ False
      have := h.1 a; simp [cube] at this; have := this d
      --> this✝ : ∀ (a : Fin 3), 0 ≤ x a ∧ x a < ↑L;  this : 0 ≤ x d ∧ x d < ↑L
      rw [e, Int.emod_eq_of_lt (by omega) (by omega)] at b
      --> b : Function.update x d (x d + 1) ∈ S
      exact h.2 x a d (by convert b; ext i; /-> i : Fin 3  ⊢ (x + Pi.single d 1) i = Function.update x d (x d + 1) i -/ by_cases z : i = d <;> simp [z])
    refine (mem_filter_univ _).2 fun k i j => ⟨g _ _ 0 ?_, g _ _ 1 ?_, g _ _ 2 ?_⟩ <;> ext d <;> fin_cases d <;> rfl
  --> S : Finset Site;  h : S ∈ ↑(filter Independent (cube L).powerset);  T : Finset Site
  --> g : T ∈ ↑(filter Independent (cube L).powerset)
  --> e : (fun S k i j => if pt (k, i, j) ∈ S then 1 else 0) S = (fun S k i j => if pt (k, i, j) ∈ S then 1 else 0) T
  --> ⊢ S = T
  simp at h g; ext x; by_cases c : x ∈ cube L
  --> h : S ⊆ cube L ∧ Independent S;  g : T ⊆ cube L ∧ Independent T;  x : Site;  c : x ∈ cube L
  --> ⊢ x ∈ S ↔ x ∈ T
  · obtain ⟨⟨k, i, j⟩, rfl⟩ := pt_ex c l.le; have := congr($e k i j); clear * - this; /-> k i j : Fin M;  this : (fun S k i j => if pt (k, i, j) ∈ S then 1 else 0) S k i j = (fun S k i j => if pt (k, i, j) ∈ S then 1 else 0) T k i j  ⊢ pt (k, i, j) ∈ S ↔ pt (k, i, j) ∈ T -/ grind
  --> h : S ⊆ cube L ∧ Independent S;  g : T ⊆ cube L ∧ Independent T;  x : Site;  c : x ∉ cube L
  --> ⊢ x ∈ S ↔ x ∈ T
  exact iff_of_false (mt (h.1 ·) c) (mt (g.1 ·) c)
lemma le_cnt (L) : cZ L L L ≤ count L := by
  have I : (@pt L L L).Injective := fun x y h => by simpa [pt, Prod.ext_iff, Fin.val_inj] using h
  refine card_le_card_of_injOn (fun y => image pt {x | (y x.1 x.2.1 x.2.2).1 = 1}) (fun y h => ?_) fun y h z g e => ?_
  --> y : Fin L → Fin L → Fin L → Fin 4;  h : y ∈ ↑{y | Ind y}
  --> ⊢ (fun y => image pt {x | ↑(y x.1 x.2.1 x.2.2) = 1}) y ∈ ↑(filter Independent (cube L).powerset)
  all_goals replace h := (mem_filter_univ _).1 h
  --> h : Ind y
  · simp only [coe_filter, mem_powerset, image_subset_iff, Independent, forall_mem_image, Set.mem_setOf]
    --> ⊢ (∀ x ∈ {x | ↑(y x.1 x.2.1 x.2.2) = 1}, pt x ∈ cube L) ∧ ∀ ⦃x : Fin L × Fin L × Fin L⦄, x ∈ {x | ↑(y x.1 x.2.1 x.2.2) = 1} → ∀ (i : Fin 3), pt x + Pi.single i 1 ∉ …
    refine ⟨by simp [cube, pt, Fin.forall_fin_succ], fun ⟨k, i, j⟩ a d b => ?_⟩
    --> x✝ : Fin L × Fin L × Fin L;  d : Fin 3;  k i j : Fin L
    --> a : (k, i, j) ∈ {x | ↑(y x.1 x.2.1 x.2.2) = 1}
    --> b : pt (k, i, j) + Pi.single d 1 ∈ image pt {x | ↑(y x.1 x.2.1 x.2.2) = 1}  ⊢ False
    simp at a b; obtain ⟨u, v, w, b, e⟩ := b; have := h k i j
    --> a : ↑(y k i j) = 1;  u v w : Fin L;  b : ↑(y u v w) = 1
    --> e : pt (u, v, w) = pt (k, i, j) + Pi.single d 1
    --> this : ↑(y k i j) + ↑(y (nx k) i j) ≤ 1 ∧ ↑(y k i j) + ↑(y k (nx i) j) ≤ 1 ∧ ↑(y k i j) + ↑(y k i (nx j)) ≤ 1
    have n (u k : Fin L) (e : (u : ℤ) = k + 1) : nx k = u := by norm_cast at e; /-> e : ↑u = ↑k + 1 -/ simp [nx, ← e, Nat.mod_eq_of_lt]
    fin_cases d <;> simp [pt, funext_iff, Fin.forall_fin_succ, Fin.val_inj, Matrix.vecHead, Matrix.vecTail] at e <;> clear h I <;> grind
  --> z : Fin L → Fin L → Fin L → Fin 4;  g : z ∈ ↑{y | Ind y}
  --> e : (fun y => image pt {x | ↑(y x.1 x.2.1 x.2.2) = 1}) y = (fun y => image pt {x | ↑(y x.1 x.2.1 x.2.2) = 1}) z
  --> h : Ind y  ⊢ y = z
  funext k i j; have e := congr(pt (k, i, j) ∈ $e); simp only [I.mem_finset_image, mem_filter_univ, eq_iff_iff] at e
  --> k i j : Fin L;  e : ↑(y k i j) = 1 ↔ ↑(z k i j) = 1  ⊢ y k i j = z k i j
  have := h k i j; have := (mem_filter_univ _).1 g k i j; /-> this✝ : ↑(y k i j) + ↑(y (nx k) i j) ≤ 1 ∧ ↑(y k i j) + ↑(y k (nx i) j) ≤ 1 ∧ ↑(y k i j) + ↑(y k i (nx j)) ≤ 1;  this : ↑(z k i j) + ↑(z (nx k) i j) ≤ 1 ∧ ↑(z k i j) + ↑(z k (nx i) j) ≤ 1 ∧ ↑(z k i j) + ↑(z k i (nx j)) ≤ 1 -/ omega
lemma ray {ι} [Fintype ι] {μ : ι → ℝ} {m a b} {L : ℕ} (h : Mom μ m) (e : Even L) (A : m 0 ≤ exp a) (B : exp b ≤ m 1) : exp ((b - a) * L) ≤ ∑ k, μ k ^ L := by
  obtain ⟨w, p, h⟩ := h; simp [h] at A B
  --> w : ι → ℝ;  p : ∀ (k : ι), 0 ≤ w k;  h : ∀ j < 3, m j = ∑ k, w k * μ k ^ j;  A : ∑ x, w x ≤ rexp a
  --> B : rexp b ≤ ∑ x, w x * μ x
  obtain ⟨k, K, g⟩ := exists_max_image _ μ (nonempty_of_sum_ne_zero ((exp_pos b).trans_le B).ne')
  --> k : ι;  K : k ∈ univ;  g : ∀ x' ∈ univ, μ x' ≤ μ k
  have c : exp b ≤ (∑ i, w i) * μ k := by grw [B, sum_mul]; gcongr with i I; /-> i : ι;  I : i ∈ univ  ⊢ 0 ≤ w i -/ exacts [p i, g i I]
  have := pos_of_mul_pos_right ((exp_pos b).trans_le c) (Fintype.sum_nonneg p)
  --> this : 0 < μ k
  grw [mul_comm, exp_nat_mul, exp_sub, c, A, mul_div_cancel_left₀ _ (exp_ne_zero a)]
  --> ⊢ μ k ^ L ≤ ∑ k, μ k ^ L
  exacts [single_le_sum (fun k _ => e.pow_nonneg (μ k)) K, by grw [← c]; /-> ⊢ 0 ≤ rexp b / rexp a -/ positivity]
variable (F : Facts)
include F
lemma mult {t x y c L : ℕ} {v} (h : t = 0 ∨ x < 8) (z : 0 < L) (d : 2 * c + 2 ∣ L) (g : SS t x y (2 * c + 2) ≤ exp v) : SS t x y L ≤ exp (v / (2 * c + 2 : ℕ) * L) := by
  obtain ⟨_ | n, rfl⟩ := d; /-> z : 0 < (2 * c + 2) * 0  ⊢ SS t x y ((2 * c + 2) * 0) ≤ rexp (v / ↑(2 * c + 2) * ↑((2 * c + 2) * 0)) -/ omega
  --> n : ℕ;  z : 0 < (2 * c + 2) * (n + 1)
  --> ⊢ SS t x y ((2 * c + 2) * (n + 1)) ≤ rexp (v / ↑(2 * c + 2) * ↑((2 * c + 2) * (n + 1)))
  rw [sp_tr F h (by omega)] at g ⊢; have e (x : ℝ) := Even.pow_nonneg (n := 2 * c + 2) (by simp [parity_simps]) x
  --> g : ∑ k, (sp F t x y).μ k ^ (2 * c + 2) ≤ rexp v;  e : ∀ (x : ℝ), 0 ≤ x ^ (2 * c + 2)
  --> ⊢ ∑ k, (sp F t x y).μ k ^ ((2 * c + 2) * (n + 1)) ≤ rexp (v / ↑(2 * c + 2) * ↑((2 * c + 2) * (n + 1)))
  grw [Nat.cast_mul, ← mul_assoc, div_mul_cancel₀ _ (by positivity), mul_comm v, exp_nat_mul, pow_succ]
  --> ⊢ ∑ k, (sp F t x y).μ k ^ ((2 * c + 2) * (n + 1)) ≤ rexp v ^ n * rexp v
  nth_grw 2 [← g]; rw [mul_sum]; refine sum_le_sum fun k K => ?_
  --> k : (sp F t x y).ι;  K : k ∈ univ
  --> ⊢ (sp F t x y).μ k ^ ((2 * c + 2) * (n + 1)) ≤ rexp v ^ n * (sp F t x y).μ k ^ (2 * c + 2)
  rw [pow_mul, pow_succ _ n]; /-> ⊢ ((sp F t x y).μ k ^ (2 * c + 2)) ^ n * (sp F t x y).μ k ^ (2 * c + 2) ≤ … -/ exact mul_le_mul_of_nonneg_right (pow_le_pow_left₀ (e _) (le_trans (single_le_sum (fun k _ => e (Bu.μ _ k)) K) g) _) (e _)
lemma fzz {n t x y c} (h : fz n t x y c = 1) : SS t x y c ≤ exp (log (val n)) := by
  have h := one_ne_zero.ite_eq_left_iff.1 h
  --> h : n < ncl ∧ kd n = 0 ∧ pn n = 1 ∧ pc n 0 = 1 ∧ ft n = t ∧ fx n = x ∧ fy n = y ∧ pe n 0 = c ∧ 0 < val n
  simpa [Cl, h, exp_log] using claims F n h.1
lemma upp {U} (h : fU - log ze ≤ U) (p : 0 ≤ U) : ∃ g, Tendsto g atTop (nhds U) ∧ ∀ L : ℕ, log (count L) / L ^ 3 ≤ g L := by
  let P := fa * fb * fd
  refine ⟨fun L => U * ((P + 1 * L) / (0 + 1 * L)) ^ 3, by simpa using ((tendsto_add_mul_div_add_mul_atTop_nhds (P : ℝ) 0 1 one_ne_zero).pow 3).const_mul U, fun L => ?_⟩
  --> L : ℕ  ⊢ log ↑(count L) / ↑L ^ 3 ≤ (fun L => U * ((↑P + 1 * ↑L) / (0 + 1 * ↑L)) ^ 3) L
  obtain ⟨M, d, l, m⟩ : ∃ M, P ∣ M ∧ L < M ∧ M ≤ L + P := ⟨_, dvd_mul_right .., Nat.lt_mul_div_succ L (by simp [P, fa, fb, fd]), by simp [mul_add, Nat.mul_div_le]⟩
  have ⟨_, _, _, _, _, _, _, _, _, _, _, f, _⟩ := F
  --> left✝¹⁰ : ∀ x < 8, ∀ a < 34, ∀ b < 34, ∀ c < 34, ∀ d < 34, (gr (5 * x) a b c d = if a < nq x ∧ b < nq x ∧ c < nq x ∧ d < nq x then ∏ i ∈ range (ll x), lw x i ((i + 1) % ll x) (cd x a) (cd x b) (cd x c) (cd x d) else 0) ∧ gr (5 * x + 3) a b c d = gr (5 * x + 2) b a d c ∧ gr (5 * x + 4) a b c d = gr (5 * x + 1) b a d c ∧ (∀ i < 5, gr (5 * x + i) a b c d = gr (5 * x + i) c d a b) ∧ gr (5 * x) a b c d = gr (5 * x) a c b d
  --> left✝⁹ : ∀ x < 8, nq x ≤ 34 ∧ (∀ a < nq x, cd x a < 4 ^ ll x ∧ ∀ b < nq x, cd x a ≠ cd x b ∨ a = b) ∧ (∀ z < 4 ^ ll x, (∑ a ∈ range (nq x), if cd x a = z then 1 else 0) ≠ 0 ∨ ∏ i ∈ range (ll x), lad x i (d4 z i) (d4 z ((i + 1) % ll x)) = 0) ∧ ∀ i < ll x, ∀ a < 4, ∀ b < 4, ∀ c < 4, ∀ d < 4, ∀ e < 4, ∀ f < 4, ∀ g < 4, ∀ h < 4, lad x i a e ≠ 0 ∨ lg (x / 3) (Numerics.lp x i) a b c d e f g h = 0
  --> left✝⁸ : ∀ g < 40, ∀ c < 34, ∀ d < 34, ∀ b < 34, ∑ a ∈ range 34, gz g c d b a / 2 ≤ 4294967296
  --> left✝⁷ : ∀ o < no, ox o < 8 ∧ 4 ≤ ln o ∧ ln o ≤ 6 ∧ cnt o (ln o + 1) = 1
  --> left✝⁶ : ∀ o < no, ∀ j < ln o + 1, ∀ p < cnt o j, par o j p < cnt o (j + 1) ∧ fc o (j + 1) (par o j p) ≤ p ∧ p < fc o (j + 1) (par o j p) + dg o (j + 1) (par o j p)
  --> left✝⁴ : ∀ o < no, ∀ k < nc o, cn o k < cnt o 0 ∧ dig o (cn o k) (ln o) = dig o (cn o k) 0 ∧ ci o (cn o k) = k ∧ ∀ j < ln o + 1, dig o (rev o k) (ln o - j) = dig o (cn o k) j
  --> left✝³ : ∀ o < no, ∀ p < cnt o 0, dig o p (ln o) ≠ dig o p 0 ∨ ci o p < nc o ∧ cn o (ci o p) = p
  --> left✝² : ∀ i < 80, ∀ s < 2, ∀ o < no, nv o s ≤ 80 ∧ (nv o s ≤ i ∨ xs o (2 * i + s) ≠ 0 ∧ (∀ k < nc o, |↑(xin o 0 (2 * i + s) k) - 4611686018427387904 - 4611686018427387904 * xi o 0 (2 * i + s) k| ≤ 36) ∧ run o 0 (2 * i + s) = 0)
  --> left✝¹ : ∀ s < 2, ∀ o < no, ∀ i < nv o s, gg o s i i ≤ 1.01 ∧ |g1 o s i i| ≤ 2
  --> f : fz fu 0 fa fb fd = 1 ∧ fz fn 1 (3 * fp) fh fh = 1 ∧ fz fe 2 (3 * fp + 1) 0 fh = 1 ∧ fp < 2 ∧ fv < ncl ∧ kd fv = 2 ∧ ft fv = 2 ∧ fx fv = 3 * fp + 1 ∧ fy fv = 1 ∧ sg fv = 0 ∧ 0 < val fv
  --> right✝ : (fU - log ze ≤ 0.36235900061 ∧ 0.36230204691 ≤ fL - log ze) ∧ True
  have e := dvd_of_mul_right_dvd d
  --> e : fa * fb ∣ M
  have a := mult F (.inl rfl) l.pos (dvd_of_mul_left_dvd d) (fzz F f.1); rw [swB] at a
  --> a : SS 0 fa M fb ≤ rexp (log (val fu) / ↑(2 * fin 7 + 2) * ↑M)
  have a := mult F (.inl rfl) l.pos (dvd_of_mul_left_dvd e) a; rw [swA, swB] at a
  --> a : SS 0 M M fa ≤ rexp (log (val fu) / ↑(2 * fin 7 + 2) * ↑M / ↑(2 * fin 6 + 2) * ↑M)
  have a := mult F (.inl rfl) l.pos (dvd_of_mul_right_dvd e) a
  --> a : SS 0 M M M ≤ rexp (log (val fu) / ↑(2 * fin 7 + 2) * ↑M / ↑(2 * fin 6 + 2) * ↑M / ↑(2 * fin 5 + 2) * ↑M)
  have z : 0 < ze := by norm_num [ze]
  have : 0 < count L := card_pos.2 ⟨∅, by simp [Independent]⟩
  grw [Zeq, ← cnt_le l, ← log_le_iff_le_exp (by positivity), log_mul (by positivity) (by positivity), log_pow] at a
  --> a : log ↑(count L) + ↑(M * M * M) * log ze ≤ … * ↑M
  simp only [one_mul, zero_add, div_pow, ← mul_div_assoc]; gcongr; rify at m
  --> m : ↑M ≤ ↑L + ↑P  ⊢ log ↑(count L) ≤ U * (↑P + ↑L) ^ 3
  grw [add_comm, ← m, ← h]; simp only [fU, fa, fb, fd, Nat.cast_mul, ← div_div] at a ⊢; /-> a : log ↑(count L) + ↑M * ↑M * ↑M * log ze ≤ …  ⊢ log ↑(count L) ≤ (log (val fu) / ↑(2 * fin 5 + 2) / ↑(2 * fin 6 + 2) / ↑(2 * fin 7 + 2) - log ze) * ↑M ^ 3 -/ linear_combination a
lemma both {U V} (h : fU - log ze ≤ U ∧ V ≤ fL - log ze) (p : 0 ≤ U) : Upper U ∧ Lower V := by
  obtain ⟨g, t, l⟩ := upp F h.1 p
  --> g : ℕ → ℝ;  t : Tendsto g atTop (nhds U);  l : ∀ (L : ℕ), log ↑(count L) / ↑L ^ 3 ≤ g L
  refine ⟨(limsup_le_limsup (.of_forall l) (isCoboundedUnder_le_of_le _ (x := 0) fun _ => by positivity) t.isBoundedUnder_le).trans t.limsup_eq.le,
    le_limsup_of_frequently_le (frequently_atTop.2 fun n => ?_) (t.isBoundedUnder_le.mono_le (.of_forall l))⟩
  --> n : ℕ  ⊢ ∃ b, n ≤ b ∧ V ≤ log ↑(count b) / ↑b ^ 3
  obtain ⟨L, d, l, e⟩ : ∃ L, fh ∣ L ∧ n < L ∧ Even L := ⟨_, ⟨n + 1, rfl⟩, by unfold fh; nlinarith only, by simp [fh, parity_simps]⟩
  have ⟨_, _, _, _, _, _, _, _, _, _, _, ⟨_, a, b, P, c, f⟩, _⟩ := F
  --> left✝¹¹ : ∀ x < 8, ∀ a < 34, ∀ b < 34, ∀ c < 34, ∀ d < 34, (gr (5 * x) a b c d = if a < nq x ∧ b < nq x ∧ c < nq x ∧ d < nq x then ∏ i ∈ range (ll x), lw x i ((i + 1) % ll x) (cd x a) (cd x b) (cd x c) (cd x d) else 0) ∧ gr (5 * x + 3) a b c d = gr (5 * x + 2) b a d c ∧ gr (5 * x + 4) a b c d = gr (5 * x + 1) b a d c ∧ (∀ i < 5, gr (5 * x + i) a b c d = gr (5 * x + i) c d a b) ∧ gr (5 * x) a b c d = gr (5 * x) a c b d
  --> left✝¹⁰ : ∀ x < 8, nq x ≤ 34 ∧ (∀ a < nq x, cd x a < 4 ^ ll x ∧ ∀ b < nq x, cd x a ≠ cd x b ∨ a = b) ∧ (∀ z < 4 ^ ll x, (∑ a ∈ range (nq x), if cd x a = z then 1 else 0) ≠ 0 ∨ ∏ i ∈ range (ll x), lad x i (d4 z i) (d4 z ((i + 1) % ll x)) = 0) ∧ ∀ i < ll x, ∀ a < 4, ∀ b < 4, ∀ c < 4, ∀ d < 4, ∀ e < 4, ∀ f < 4, ∀ g < 4, ∀ h < 4, lad x i a e ≠ 0 ∨ lg (x / 3) (Numerics.lp x i) a b c d e f g h = 0
  --> left✝⁹ : ∀ g < 40, ∀ c < 34, ∀ d < 34, ∀ b < 34, ∑ a ∈ range 34, gz g c d b a / 2 ≤ 4294967296
  --> left✝⁸ : ∀ o < no, ox o < 8 ∧ 4 ≤ ln o ∧ ln o ≤ 6 ∧ cnt o (ln o + 1) = 1
  --> left✝⁷ : ∀ o < no, ∀ j < ln o + 1, ∀ p < cnt o j, par o j p < cnt o (j + 1) ∧ fc o (j + 1) (par o j p) ≤ p ∧ p < fc o (j + 1) (par o j p) + dg o (j + 1) (par o j p)
  --> left✝⁵ : ∀ o < no, ∀ k < nc o, cn o k < cnt o 0 ∧ dig o (cn o k) (ln o) = dig o (cn o k) 0 ∧ ci o (cn o k) = k ∧ ∀ j < ln o + 1, dig o (rev o k) (ln o - j) = dig o (cn o k) j
  --> left✝⁴ : ∀ o < no, ∀ p < cnt o 0, dig o p (ln o) ≠ dig o p 0 ∨ ci o p < nc o ∧ cn o (ci o p) = p
  --> left✝³ : ∀ i < 80, ∀ s < 2, ∀ o < no, nv o s ≤ 80 ∧ (nv o s ≤ i ∨ xs o (2 * i + s) ≠ 0 ∧ (∀ k < nc o, |↑(xin o 0 (2 * i + s) k) - 4611686018427387904 - 4611686018427387904 * xi o 0 (2 * i + s) k| ≤ 36) ∧ run o 0 (2 * i + s) = 0)
  --> left✝² : ∀ s < 2, ∀ o < no, ∀ i < nv o s, gg o s i i ≤ 1.01 ∧ |g1 o s i i| ≤ 2
  --> left✝ : fz fu 0 fa fb fd = 1;  a : fz fn 1 (3 * fp) fh fh = 1;  b : fz fe 2 (3 * fp + 1) 0 fh = 1
  --> P : fp < 2;  c : fv < ncl
  --> f : kd fv = 2 ∧ ft fv = 2 ∧ fx fv = 3 * fp + 1 ∧ fy fv = 1 ∧ sg fv = 0 ∧ 0 < val fv
  --> right✝ : (fU - log ze ≤ 0.36235900061 ∧ 0.36230204691 ≤ fL - log ze) ∧ True
  have X : 3 * fp + 1 < 8 := by omega
  have c := claims F _ c; simp [Cl, f] at c
  --> c : val fv ≤ (sp F 2 (3 * fp + 1) 1).ν 0 (ix fv)
  have c : exp (L * log (val fv)) ≤ SS 2 (3 * fp + 1) 1 L := by
    have v := f.2.2.2.2.2
    --> v : 0 < val fv
    grw [exp_nat_mul, exp_log v, c, sp_tr F (.inr X) l.pos]
    --> ⊢ (sp F 2 (3 * fp + 1) 1).ν 0 (ix fv) ^ L ≤ ∑ k, (sp F 2 (3 * fp + 1) 1).μ k ^ L
    refine (le_hasSum (Bu.sum _ 0 (· ^ L) (zero_pow l.pos.ne')) _ fun _ _ => e.pow_nonneg _).trans (sum_le_sum fun k _ => ?_)
    --> k : (sp F 2 (3 * fp + 1) 1).ι;  x✝ : k ∈ univ
    --> ⊢ max (sn 0 * (sp F 2 (3 * fp + 1) 1).μ k) 0 ^ L ≤ (sp F 2 (3 * fp + 1) 1).μ k ^ L
    rw [max_def]; /-> ⊢ (if sn 0 * (sp F 2 (3 * fp + 1) 1).μ k ≤ 0 then 0 else sn 0 * (sp F 2 (3 * fp + 1) 1).μ k) ^ L ≤ (sp F 2 (3 * fp + 1) 1).μ k ^ L -/ split_ifs <;> simp [sn, l.pos.ne', e.pow_nonneg]
  have c := ray (mom1 F L X) e (mult F (.inr X) l.pos d (fzz F b)) c; rw [← Dg.rg _ l.pos] at c
  --> c : rexp ((↑L * log (val fv) - log (val fe) / ↑(2 * fin 8 + 2) * ↑L) * ↑L) ≤ Rg L fun x => Ch (fl 1 L) (fg 1 (3 * fp + 1) L)
  have a := mult F (by omega) l.pos d (fzz F a); rw [swN F (by omega)] at a
  --> a : SS 1 (3 * fp) L fh ≤ rexp (log (val fn) / ↑(2 * fin 8 + 2) * ↑L)
  have c := ray (mom0 F L L P) e (mult F (by omega) l.pos d a) c; rw [← Dg.rg _ l.pos] at c
  --> c : rexp ((… * ↑L - log (val fn) / ↑(2 * fin 8 + 2) * ↑L / ↑(2 * fin 8 + 2) * ↑L) * ↑L) ≤ Rg L fun x => LK L L 0 0
  have c := c.trans_eq (Zeq L L L); have z : 0 < ze := by norm_num [ze]
  --> c : … ≤ ↑(cZ L L L) * ze ^ (L * L * L)
  have := l.pos; have : 0 < count L := card_pos.2 ⟨∅, by simp [Independent]⟩
  grw [le_cnt, ← le_log_iff_exp_le (by positivity), log_mul (by positivity) (by positivity), log_pow] at c
  --> c : … * ↑L ≤ log ↑(count L) + ↑(L * L * L) * log ze
  refine ⟨L, l.le, h.2.trans ((le_div_iff₀ (by positivity)).2 ?_)⟩
  --> ⊢ (fL - log ze) * ↑L ^ 3 ≤ log ↑(count L)
  simp only [fL, fh, Nat.cast_mul, ← div_div] at c ⊢; /-> c : … ≤ log ↑(count L) + ↑L * ↑L * ↑L * log ze  ⊢ (log (val fv) - log (val fe) / ↑(2 * fin 8 + 2) - log (val fn) / ↑(2 * fin 8 + 2) / ↑(2 * fin 8 + 2) - log ze) * ↑L ^ 3 ≤ log ↑(count L) -/ linear_combination c

end H
end

section -- H.Lower

theorem main : Facts → Lower (0.36230204691) :=
  fun F => (H.both F F.2.2.2.2.2.2.2.2.2.2.2.2.1 (by norm_num)).2

end
```

## Numerical facts for the upper bound

These assertions were checked in ball arithmetic. The proof assumes them, as the proposition `Facts` about exact real numbers, with their definitions in the namespace `Numerics`. A body of `...` stands for an array in the certificate.

```python
# Left out here: 288 repetitive lines, which define gz, cd, nq, hs, lad, no, nn, nw, nz, ot, ox, oy and more.
```

The certificate's arrays, by value or by size: fin = [56945, 57183, 57184, 7042, 0, 23, 23, 31, 31]; bl0: 382688; qr0: 137184; ft: 57185; fx: 57185; fy: 57185; kd: 57185; sg: 57185; ix: 57185; rule: 57185; val: 57185; pn: 57185; pe: 57185 × 5; pc: 57185 × 5; qn: 57185; qo: 57185; bn: 57185 × 2; bo: 57185 × 2; arg: 57185 × 8; qw0: 137184; bh0: 382688; bm0: 382688; gz: 40 × 34 × 34 × 34 × 34; gs0: 40; hs = [[[1, 2, 0, 0], [3, 0, 0, 0], [0, 0, 0, 0], [0, 0, 0, 0]], [[1, 2, 0, 0], [3, 0, 0, 0], [4, 0, 0, 0], [0, 0, 0, 0]]]; pw: 2 × 8 × 8 × 8 × 8; cd: 8 × 34; nq = [5, 8, 13, 10, 15, 25, 7, 11]; sw: 8 × 34; lad: 8 × 6 × 4 × 4; sb: 8 × 34 × 34; co: 24; ls0: 8302381; ot = [1, 1, 1, 1, 1, 1, 1, 1, 1, 1, 1, 2, 2, 2, 2, 2, 2, 1, 1, 1, 2, 2, 2]; ox = [6, 6, 6, 0, 0, 0, 1, 1, 1, 7, 7, 0, 0, 0, 1, 1, 1, 2, 2, 2, 2, 2, 2]; oy = [6, 4, 5, 6, 4, 5, 6, 4, 5, 6, 5, 0, 1, 2, 0, 1, 2, 6, 4, 5, 0, 1, 2]; cnt: 23 × 8; st: 23 × 8; nc: 23; nv: 23 × 2; g1: 23 × 2 × 80 × 80; rr: 23 × 2 × 80; dp0: 8302381; dg0: 8302381; wo: 69482; xd: 8574980; wm: 69482; vo: 23 × 9000; xo: 23 × 9000; xb: 23 × 9000; xc: 23 × 9000; xu: 23 × 9000; xs: 23 × 9000; vs: 23 × 9000; no = 23; nn = 8302381; nw = 69482; nz = 3729091; ncl = 57185.

## Proof for the upper bound

What is the same as in the lower bound's proof, or nearly so, is left out.

```lean
-- Left out here: 88 repetitive declarations (Eu, Dg, ipe, …, both).
section

theorem main : Facts → Upper (0.36235900061) :=
  fun F => (H.both F F.2.2.2.2.2.2.2.2.2.2.2.2.1 (by norm_num)).1

end
```
